# The exchange energy of a double quantum dot: bounds proved in Lean

## Problem

I want a rigorous lower bound on the exchange energy J of two electrons in a flat double quantum dot, which is the lowest energy of a triplet less the ground-state energy. It sets the speed of a two-qubit gate between the electrons' spins. In the semiconductor's effective atomic units, H = ∑ (-∇²/2 + V) + 1/r₁₂, with Burkard, Loss and DiVincenzo's double well V = (ω²/2) ((x² - a²)²/(4a²) + y²), where ω = 0.25 and a = 2.5. In gallium arsenide, these are two dots of about 3 meV, about 50 nm apart. There is no magnetic field. The known value, from my own variational calculation, is 0.0210300744.

## Result

The exact value is 0.021030074430392739073878313907322033570208536131731998578498272497110309943292… The proved lower and upper bounds agree to 377 decimal places. The bounds differ by 3.4e-377 of the upper one. The known value quoted above is only approximate.

## The claim in Lean 4

```lean
import Mathlib

open MeasureTheory

abbrev Space := EuclideanSpace ℝ (Fin 2)

/-- The frequency of small oscillations in each dot. -/
noncomputable def frequency : ℝ := 0.25

/-- Half the distance between the dots' centres. -/
noncomputable def offset : ℝ := 2.5

/-- The double well. -/
noncomputable def well (r : Space) : ℝ :=
  frequency ^ 2 / 2 * ((r 0 ^ 2 - offset ^ 2) ^ 2 / (4 * offset ^ 2) + r 1 ^ 2)

/-- The potential energy of electrons at `x`. -/
noncomputable def potential {N : ℕ} (x : Fin N → Space) : ℝ :=
  ∑ i, ((∑ j ∈ Finset.Iio i, 1 / ‖x i - x j‖) + well (x i))

noncomputable def kinetic {N : ℕ} (ψ : (Fin N → Space) → ℝ) (x : Fin N → Space) : ℝ :=
  ∑ i, ∑ k, fderiv ℝ ψ x (Pi.single i (EuclideanSpace.single k 1)) ^ 2 / 2

/-- `ψ` is a normalised state of `N` electrons, of which the first `up` have spin up. -/
def IsState (N up : ℕ) (ψ : (Fin N → Space) → ℝ) : Prop :=
  ContDiff ℝ (⊤ : ℕ∞) ψ ∧ HasCompactSupport ψ ∧
    (∀ i j : Fin N, i ≠ j → (i.val < up ↔ j.val < up) → ∀ x, ψ (x ∘ Equiv.swap i j) = -ψ x) ∧
    ∫ x, ψ x ^ 2 = 1

noncomputable def energy {N : ℕ} (ψ : (Fin N → Space) → ℝ) : ℝ :=
  ∫ x, (kinetic ψ x + potential x * ψ x ^ 2)

/-- Every state with parallel spins lies at least `bound` above some state with opposite spins. -/
def Claim (bound : ℝ) : Prop :=
  ∀ ψ, IsState 2 2 ψ → ∃ φ, IsState 2 1 φ ∧ energy φ + bound ≤ energy ψ
```

## Numerical facts

These assertions were checked in ball arithmetic. The proof assumes them, as the proposition `Facts` about exact real numbers, with their definitions in the namespace `Numerics`. A body of `...` stands for an array in the certificate.

```python
# The numerical facts behind the bounds on the exchange energy. solver/README.md explains the argument.
# Energies are in units of freq / 2. A sector b has the parities b // 4, b // 2 and b in x1 + x2, x1 - x2 and y1 - y2.
bits = 1472
freq = real(0.25)
dist = real(2.5)
mu = freq * dist ** 2
kappa = sqrt(2 / freq)
sigma = real(4.2700)
scale = real(2.1100)
tilt = real(-7.2000)
assert 0 < freq and 0 < dist and 0 < sigma and 0 < scale

def role(b: Nat) -> Nat: ...  # 0: the finite matrix alone. 1: also a trial function. 2: also Temple's inequality.
def level(b: Nat) -> Real: ...
def spare(b: Nat) -> Real: ...  # The part of the Coulomb repulsion that is kept for Temple's inequality.

# ---------- 1. A finite matrix below the Hamiltonian, in oscillator states with fewer than N quanta ----------
def quanta() -> Nat: ...
def modes(b: Nat) -> Nat: ...
def mostModes() -> Nat: ...
def mA(b: Nat, p: Nat) -> Nat: ...
def mB(b: Nat, p: Nat) -> Nat: ...
def mD(b: Nat, p: Nat) -> Nat: ...
def pairs(c: Nat) -> Nat: ...
def mostPairs() -> Nat: ...
def pB(c: Nat, s: Nat) -> Nat: ...
def pD(c: Nat, s: Nat) -> Nat: ...
def frameData(c: Nat, t: Nat, s: Nat) -> Real: ...
def liftData(b: Nat, p: Nat) -> Real: ...
def widest() -> Nat: ...
N = quanta()
M = widest()

@table(2 * M + N + 30)
def hs(n: Nat) -> Real:
    return sqrt(n / 2)

@table(4 * N + 3)
def gm(k: Nat) -> Real:
    return sqrt(pi) / 2 if k == 0 else 1 / 2 if k == 1 else (real(k - 2) + 1) / 2 * gm(k - 2)

@table(2 * N, 2 * N)
def mom(i: Nat, j: Nat) -> Real:
    return 4 * gm(i) * gm(j) * gm(i + j + 2) / gm(i + j + 1) if i % 2 == 0 and j % 2 == 0 else 0

@table(N, N)
def hc(n: Nat, i: Nat) -> Real:
    return (1 / sqrt(sqrt(pi)) if i == 0 else 0) if n == 0 else ((0 if i == 0 else hc(n - 1, i - 1)) - hs(n - 1) * hc(n - 1 - 1, i)) / hs(n)

@table(N, N, 2 * N)
def halfRho(b: Nat, c: Nat, j: Nat) -> Real:
    return sum(hc(b, i) * sum(hc(c, k) * mom(i + k, j) for k in range(c + 1)) for i in range(b + 1))

@table(4, mostPairs(), mostPairs())
def rho(c: Nat, s: Nat, r: Nat) -> Real:
    return sum(hc(pD(c, s), j) * sum(hc(pD(c, r), k) * halfRho(pB(c, s), pB(c, r), j + k) for k in range(pD(c, r) + 1)) for j in range(pD(c, s) + 1))

@table(4, mostPairs(), mostPairs())
def frame(c: Nat, t: Nat, s: Nat) -> Real:
    return 0 if pB(c, t) + pD(c, t) < pB(c, s) + pD(c, s) else frameData(c, t, s)

@table(4, mostPairs(), mostPairs())
def rhoFrame(c: Nat, s: Nat, u: Nat) -> Real:
    return sum(rho(c, s, r) * frame(c, u, r) for r in range(pairs(c)))

assert all(psd(pairs(c), lambda t, u: (real(1) if t == u else 0) - sum(frame(c, t, s) * rhoFrame(c, s, u) for s in range(pairs(c)))) for c in range(4))

@table(8, mostModes(), mostPairs())
def bazley(b: Nat, p: Nat, t: Nat) -> Real:
    c = b % 4
    return sum(frame(c, t, s) if pB(c, s) == mB(b, p) and pD(c, s) == mD(b, p) else 0 for s in range(pairs(c))) if mA(b, p) + pB(c, t) + pD(c, t) < N else 0

def spike(p: Nat, q: Nat, a: Nat, b: Nat) -> Real:
    return real(1) if a == p and b == q else 0

def alongA(p: Nat, q: Nat, a: Nat, b: Nat) -> Real:
    return hs(a + 1) * spike(p, q, a + 1, b) + hs(a) * spike(p, q, a - 1, b)

def alongB(p: Nat, q: Nat, a: Nat, b: Nat) -> Real:
    return hs(b + 1) * spike(p, q, a, b + 1) + hs(b) * spike(p, q, a, b - 1)

@table(N, N, N, N)
def Q1(p: Nat, q: Nat, a: Nat, b: Nat) -> Real:
    return (hs(a + 1) * alongA(p, q, a + 1, b) + hs(a) * alongA(p, q, a - 1, b)) + (hs(b + 1) * alongB(p, q, a, b + 1) + hs(b) * alongB(p, q, a, b - 1)) - 6 * mu * spike(p, q, a, b)

@table(N, N, N, N)
def Q2(p: Nat, q: Nat, a: Nat, b: Nat) -> Real:
    return 2 * (hs(a + 1) * alongB(p, q, a + 1, b) + hs(a) * alongB(p, q, a - 1, b))

def lift(b: Nat, p: Nat) -> Real:
    return liftData(b, p) if role(b) == 2 else 0

def squares(p: Nat, q: Nat, r: Nat, s: Nat, d: Nat) -> Real:
    return sum(0 if x + 2 < p or p + 2 < x or x + 2 < r or r + 2 < x
               else sum(Q1(p, q, x, y) * Q1(r, s, x, y) + Q2(p, q, x, y) * Q2(r, s, x, y) for y in range(N - (x + d + 2))) for x in range(N))

def below(b: Nat, p: Nat, q: Nat) -> Real:
    diagonal = 2 * real(mA(b, p) + mB(b, p) + mD(b, p)) + 4 - 4 * mu - level(b) if p == q else 0
    quartic = 1 / (8 * mu) * squares(mA(b, p), mB(b, p), mA(b, q), mB(b, q), mD(b, p)) if mD(b, p) == mD(b, q) else 0
    coulomb = (kappa - spare(b)) * sum(bazley(b, p, t) * bazley(b, q, t) for t in range(pairs(b % 4))) if mA(b, p) == mA(b, q) else 0
    return diagonal + quartic + coulomb + lift(b, p) * lift(b, q)

assert all(0 < spare(b) and spare(b) < kappa and 4 * mu + level(b) <= 2 * real(N) + 4
           and all(mA(b, p) + mB(b, p) + mD(b, p) < N for p in range(modes(b)))
           and all(not (x + y + z < N and x % 2 == b // 4 % 2 and y % 2 == b // 2 % 2 and z % 2 == b % 2)
                   or sum(1 if x == mA(b, p) and y == mB(b, p) and z == mD(b, p) else 0 for p in range(modes(b))) == 1
                   for x in range(N) for y in range(N) for z in range(N))
           and sum(lift(b, p) ** 2 for p in range(modes(b))) <= 2
           and psd(modes(b), lambda p, q: below(b, p, q)) for b in range(8))

# ---------- 2. The recurrence coefficients of Freud's polynomials, to within eta ----------
def sweeps() -> Nat: ...
def accuracy() -> Nat: ...
def far() -> Nat: ...
def profile(n: Nat) -> Real: ...
W = far()
eta = 1 / real(2) ** accuracy()

# Odd sweeps lie above the true squares.
@table(2 * sweeps() + 2, W + 2 * sweeps() + 2)
def sweep(k: Nat, n: Nat) -> Real:
    def solve(S: Real) -> Real:
        return 2 * real(n) / (S + sqrt(S ** 2 + 4 * real(n)))
    return 0 if k == 0 else 0 if n == 0 or W + 2 * sweeps() + 1 < n + k else solve(sweep(k - 1, n - 1) + sweep(k - 1, n + 1) + tilt)

def roof(n: Nat) -> Real:
    return sweep(2 * sweeps() + 1, n)

def floorOf(x: Real, n: Nat, h: Nat) -> Nat:
    return n if h == 0 else floorOf(x, n if x < n + h else n + h, h // 2)

def rounded(x: Real, n: Nat) -> Real:
    whole = floorOf(x, 0, 134217728)
    return whole if n == 0 else whole + rounded((x - whole) * 268435456, n - 1) / 268435456

# Nine steps of Newton's method. The proof doesn't depend on how this works.
@table(37 * (W + 1))
def newton(q: Nat) -> Real:
    line = q // (W + 1)
    n = q % (W + 1)
    def old(back: Nat, m: Nat) -> Real:
        return newton((line - back) * (W + 1) + m) if (line - back) * (W + 1) + m < q else 0
    return (0 if n == 0 else roof(n) if line == 0
            else old(4, n) - old(1, W - n) if line == 36
            else rounded(old(4, n) - old(1, W - n), accuracy() // 56 + 2) if line % 4 == 0
            else 0 if n == W
            else 1 / (1 + n / old(1, n) ** 2 - old(0, n - 1)) if line % 4 == 1
            else (old(2, n - 1) + old(2, n) + old(2, n + 1) + tilt - n / old(2, n) - old(0, n - 1)) * old(1, n) if line % 4 == 2
            else old(1, W - n) - old(2, W - n) * old(0, n - 1))

def beta(n: Nat) -> Real:
    return 0 if n == 0 else newton(36 * (W + 1) + n)

def slack(n: Nat) -> Real:
    return eta * profile(n) + 1000 / real(2) ** (W - n)

@table(2 * M + 30)
def fa(n: Nat) -> Real:
    return sqrt(beta(n))

assert (2 * M + 30 <= W and roof(W) + beta(W) <= slack(W) and all(0 < slack(n) and (n == 0 or 0 < beta(n)) for n in range(W + 1))
        and all(n == 0 or abs(beta(n - 1) + beta(n) + beta(n + 1) + tilt - n / beta(n)) + slack(n - 1) + slack(n + 1)
                < (1 + n / (roof(n) * beta(n))) * slack(n) for n in range(W))
        and all(roof(n) <= 64 and fa(n) <= 8 and (n == 0 or slack(n) <= eta * 8 * fa(n)) for n in range(2 * M + 30)))

# ---------- 3. The bands of the Hamiltonian in the trial basis ----------
def dd(n: Nat) -> Real:
    return fa(n) * (1 * (fa(n - 1) ** 2 + fa(n) ** 2 + fa(n + 1) ** 2) + tilt) / 2

def ee(n: Nat) -> Real:
    return 1 * (fa(n) * fa(n - 1) * fa(n - 2)) / 2

@table(2, M + 11)
def J0(e: Nat, j: Nat) -> Real:
    return fa(2 * j + e) ** 2 + fa(2 * j + e + 1) ** 2

@table(2, M + 11)
def J1(e: Nat, j: Nat) -> Real:
    return fa(2 * j + e) * fa(2 * j + e - 1)

@table(2, M + 11)
def K0(e: Nat, j: Nat) -> Real:
    n = 2 * j + e
    return scale ** 2 * (dd(n) ** 2 + ee(n) ** 2 + dd(n + 1) ** 2 + ee(n + 3) ** 2) + scale * kappa

@table(2, M + 11)
def K1(e: Nat, j: Nat) -> Real:
    n = 2 * j + e
    return scale ** 2 * (ee(n) * dd(n - 2) + dd(n + 1) * ee(n + 1) - dd(n) * dd(n - 1))

@table(2, M + 11)
def K2(e: Nat, j: Nat) -> Real:
    n = 2 * j + e
    return scale ** 2 * -(dd(n) * ee(n - 1) + ee(n) * dd(n - 3))

@table(2, M + 11)
def K3(e: Nat, j: Nat) -> Real:
    n = 2 * j + e
    return scale ** 2 * -(ee(n) * ee(n - 3))

def z0(i: Nat) -> Real:
    return hs(2 * i) ** 2 + hs(2 * i + 1) ** 2

def z1(i: Nat) -> Real:
    return hs(2 * i) * hs(2 * i - 1)

@table(M + 11)
def G0(i: Nat) -> Real:
    return 3 / (16 * mu * sigma * scale ** 2) * z0(i) - 1 / (8 * scale ** 2)

@table(M + 11)
def G1(i: Nat) -> Real:
    return 3 / (16 * mu * sigma * scale ** 2) * z1(i)

def H0(l: Real, i: Nat) -> Real:
    return sigma * (4 * real(i) + 1) + 1 + mu / 2 - l - (1 / (2 * sigma) + sigma) * z0(i) + (z0(i) ** 2 + z1(i) ** 2 + z1(i + 1) ** 2) / (8 * mu * sigma ** 2)

@table(M + 11)
def H1(i: Nat) -> Real:
    return z1(i) * ((z0(i) + z0(i - 1)) / (8 * mu * sigma ** 2) - (1 / (2 * sigma) + sigma))

@table(M + 11)
def H2(i: Nat) -> Real:
    return z1(i) * z1(i - 1) / (8 * mu * sigma ** 2)

q4 = 1 / (128 * mu * scale ** 4)
qy = 1 / scale ** 2

# ---------- 4. Unpacking the trial functions. The proof holds whatever numbers come out of this part. ----------
# Schrodinger's equation predicts each coefficient from those further out, and the data has only the small corrections.
# With d = xi - eta, and P and Q tridiagonal in i, the equation is the chain
#   a = d c,   v = d a + Q c,   b = q4 d v,   y = eta c,   h = d b + P v + diagonal c + qy xi y,   (xi + eta) h + K c = 0.
def packed(p: Nat) -> Nat: ...
def packedBytes() -> Nat: ...
def tally(s: Nat) -> Nat: ...
def trellis(s: Nat, bit: Nat) -> Nat: ...
def states() -> Nat: ...
def sectorOf(u: Nat) -> Nat: ...
def stateOf(b: Nat) -> Nat: ...
def slices() -> Nat: ...
def frontsData() -> Nat: ...
def turnData() -> Nat: ...  # For i below this, c comes from v by undoing d d, and otherwise by undoing Q.
def bendData() -> Nat: ...  # For i up to this, v comes from h by undoing d d, and otherwise by undoing P.
def step(u: Nat, i: Nat, j: Nat) -> Nat: ...
def stepValue(x: Nat) -> Nat: ...
def spreadOfSlice(u: Nat, i: Nat) -> Nat: ...
def spreadOfRow(j: Nat) -> Nat: ...
def spreadOfCell(u: Nat, i: Nat, j: Nat, k: Nat) -> Nat: ...
def spreadOfEdge(d: Nat) -> Nat: ...
def spreadValue(x: Nat) -> Nat: ...
def limbsOfCell(u: Nat, i: Nat, j: Nat, k: Nat) -> Nat: ...
def growth(u: Nat, j: Nat, i: Nat) -> Nat: ...
def places() -> Nat: ...
def unit(b: Nat) -> Nat: ...
P = places()
T = M + 11
I = slices()
turn = turnData()
bend = bendData()
fronts = frontsData()
slots = 2 * I + 1
rows = states() * fronts * slots

def guess(b: Nat) -> Real:
    return 5.707945172203159656864923…(215 characters) if b == 0 else 5.876185767646301569455949…(215 characters) if b == 2 else 0

# State u has the coefficients (i, j, k) with k < length(u, i, j).
@table(states(), I + 8, M)
def length(u: Nat, i: Nat, j: Nat) -> Nat:
    return sum(growth(u, j, i + n) for n in range(I - i))

# The front 2 i + j moves inwards. It has I + 1 rows of sites that hold (h, b, v), and then I that hold (a, c, y).
def rowAt(u: Nat, i: Nat, j: Nat) -> Nat:
    return ((u + 1) * fronts - 1 - (2 * i + j)) * slots + I + 1 + (i if i < turn else turn + I - 1 - i)

def order(x: Nat) -> Nat:
    return x if x <= bend else bend + 1 + I - x

def rowU(r: Nat) -> Nat:
    return r // (fronts * slots)

def rowI(r: Nat) -> Nat:
    x = r % slots
    return x if x <= turn else order(x) - 1 if x <= I else x - I - 1 if x - I - 1 < turn else turn + 2 * I - x

def rowJ(r: Nat) -> Nat:
    front = fronts - 1 - r // slots % fronts
    return M if front < 2 * rowI(r) else front - 2 * rowI(r)

@table(rows + 1)
def firstSite(r: Nat) -> Nat:
    return 0 if r == 0 else firstSite(r - 1) + (length(rowU(r - 1), rowI(r - 1), rowJ(r - 1)) if rowJ(r - 1) < M else 0)

@table(rows + 1)
def firstCorrection(r: Nat) -> Nat:
    return 0 if r == 0 else firstCorrection(r - 1) + (firstSite(r) - firstSite(r - 1) if (r - 1) % slots <= I else 0)

sites = firstSite(rows)

def findRow(kind: Nat, s: Nat, r: Nat, h: Nat) -> Nat:
    return r if h == 0 else findRow(kind, s, r + h if r + h < rows and (firstSite(r + h) if kind == 0 else firstCorrection(r + h)) <= s else r, h // 2)

@table(sites)
def rowOf(s: Nat) -> Nat:
    return findRow(0, s, 0, 67108864)

@table(sites + 1)
def firstLimb(s: Nat) -> Nat:
    r = rowOf(s - 1)
    return 0 if s == 0 else firstLimb(s - 1) + limbsOfCell(rowU(r), rowI(r) // 6, rowJ(r) // 6, (s - 1 - firstSite(r)) // 6)

def findSite(x: Nat, s: Nat, h: Nat) -> Nat:
    return s if h == 0 else findSite(x, s + h if s + h < sites and firstLimb(s + h) <= x else s, h // 2)

@table(firstLimb(sites) // 8 + 1)
def siteNear(x: Nat) -> Nat:
    return findSite(8 * x, 0, 134217728)

# The end of the packed data.
def pick(n: Nat, a0: Real, a1: Real, a2: Real, a3: Real, a4: Real, a5: Real, a6: Real, a7: Real, a8: Real, a9: Real, a10: Real, a11: Real, a12: Real, a13: Real, a14: Real, a15: Real, a16: Real, a17: Real, a18: Real, a19: Real, a20: Real, a21: Real, a22: Real, a23: Real, a24: Real, a25: Real, a26: Real, a27: Real, a28: Real, a29: Real, a30: Real, a31: Real) -> Real:
    return a0 if n % 32 == 0 else a1 if n % 32 == 1 else a2 if n % 32 == 2 else a3 if n % 32 == 3 else a4 if n % 32 == 4 else a5 if n % 32 == 5 else a6 if n % 32 == 6 else a7 if n % 32 == 7 else a8 if n % 32 == 8 else a9 if n % 32 == 9 else a10 if n % 32 == 10 else a11 if n % 32 == 11 else a12 if n % 32 == 12 else a13 if n % 32 == 13 else a14 if n % 32 == 14 else a15 if n % 32 == 15 else a16 if n % 32 == 16 else a17 if n % 32 == 17 else a18 if n % 32 == 18 else a19 if n % 32 == 19 else a20 if n % 32 == 20 else a21 if n % 32 == 21 else a22 if n % 32 == 22 else a23 if n % 32 == 23 else a24 if n % 32 == 24 else a25 if n % 32 == 25 else a26 if n % 32 == 26 else a27 if n % 32 == 27 else a28 if n % 32 == 28 else a29 if n % 32 == 29 else a30 if n % 32 == 30 else a31

def X1(n:Nat)->Real:return pick(n//1,0x898bdf07a4220b34d4cc7e…(368 characters),0x5b80eb54ba70cf312d14a6…(368 characters),0x68ccded5c6b23a58f2c17d…(368 characters),0xd94c4abe5128cf39744024…(368 characters),0xdfa94cb902de47986d6296…(368 characters),0x08907aff9363d960e954dc…(368 characters),0xfb550689fab89ae719550d…(368 characters),0x29ad47fe95de32656348c8…(368 characters),0x5358618ef5716266ca2f17…(368 characters),0xdf9c952bbcb05a9680cc06…(368 characters),0xfcb111d2886f1301b22f66…(368 characters),0x709dbbcad5487b24c0ba73…(368 characters),0x613660802e334e1c37c82e…(368 characters),0x5c2fc2578609cb6712fe77…(368 characters),0xb87e8f749e3e7cc89d669e…(368 characters),0x8c2baada05042800d65461…(368 characters),0xdb041a4d4f6d83a2f6c2b3…(368 characters),0xaf5497984d775b8b1b58e7…(368 characters),0xee091c6f4ff134d0f27f2a…(368 characters),0xbd8c288c2d7e2b8856ad2f…(368 characters),0x823e4ecc011732152e1ac1…(368 characters),0x59b51c7d9241e19018252b…(368 characters),0xbedfb9b5176062bd3ab51c…(368 characters),0xace5d63fa59f9355cabd16…(368 characters),0x354a187ce7482812979a49…(368 characters),0x76e3450d5d51e58a16fdc1…(368 characters),0x7c7e7686e0f9a4c92b943e…(368 characters),0x2658db9932e52bc5ad6241…(368 characters),0x11be9c207175c9e1b09a64…(368 characters),0xc691a2a5a5a9483040b45a…(368 characters),0x91fb704e22770a9af43a21…(368 characters),0xef7a81b8dee3eb42047abe…(368 characters))
# Left out here: 332 repetitive lines, which define X2, X3, X4, X5, X6, X7, X8, X9, X10, X11, X12, X13 and more.

def X334(n:Nat)->Real:return pick(n//32,X1(n),X2(n),X3(n),X4(n),X5(n),X6(n),X7(n),X8(n),X9(n),X10(n),X11(n),X12(n),X13(n),X14(n),X15(n),X16(n),X17(n),X18(n),X19(n),X20(n),X21(n),X22(n),X23(n),X24(n),X25(n),X26(n),X27(n),X28(n),X29(n),X30(n),X31(n),X32(n))
# Left out here: 9 repetitive lines, which define X335, X336, X337, X338, X339, X340, X341, X342, X343.

def X344(n:Nat)->Real:return pick(n//32,X321(n),X322(n),X323(n),X324(n),X325(n),X326(n),X327(n),X328(n),X329(n),X330(n),X331(n),X332(n),X333(n),0,0,0,0,0,0,0,0,0,0,0,0,0,0,0,0,0,0,0)
def X345(n:Nat)->Real:return pick(n//1024,X334(n),X335(n),X336(n),X337(n),X338(n),X339(n),X340(n),X341(n),X342(n),X343(n),X344(n),0,0,0,0,0,0,0,0,0,0,0,0,0,0,0,0,0,0,0,0,0)

@table(1946754)
def extraRest(p: Nat) -> Real:
    n = p // 183
    return (X345(n) + 0.5) / real(256) ** 182 if p == 0 or p % 183 == 0 else (extraRest(p - 1) - floorOf(extraRest(p - 1), 0, 128)) * 256

@table(1946754)
def extraByte(p: Nat) -> Nat:
    return floorOf(extraRest(p), 0, 128)

def byte(p: Nat) -> Nat:
    return packed(p) if p < packedBytes() else extraByte(p - packedBytes())

# An arithmetic decoder. A correction is (symbol - 2048) * spread + remainder.
@table(4097)
def running(s: Nat) -> Nat:
    return 0 if s == 0 else running(s - 1) + tally(s - 1)

def findSymbol(x: Nat, s: Nat, h: Nat) -> Nat:
    return s if h == 0 else findSymbol(x, s + h if running(s + h) <= x else s, h // 2)

@table(firstCorrection(rows))
def spread(s: Nat) -> Nat:
    r = findRow(1, s, 0, 67108864)
    u = rowU(r)
    i = rowI(r)
    j = rowJ(r)
    k = s - firstCorrection(r)
    depth = sum(1 if k < length(u, i + d + 1, j) else 0 for d in range(7))
    return spreadValue(spreadOfSlice(u, order(r % slots)) + spreadOfRow(j) + spreadOfEdge(depth) + spreadOfCell(u, i // 16, j // 16, k // 16))

# The decoder's code, range and position, before the symbol and before the remainder of each correction.
@table(6 * firstCorrection(rows))
def coder(q: Nat) -> Nat:
    def old(f: Nat) -> Nat:
        return coder(q - q % 3 - 3 + f) if q - q % 3 - 3 + f < q else 1
    first = q // 3 % 2
    width = max(1, old(1) // (running(4096) if first == 1 else spread((q - 3) // 6)))
    symbol = findSymbol(old(0) // width, 0, 2048 * first)
    code = old(0) - width * running(symbol) if first == 1 else old(0) % width
    span = width * tally(symbol) if first == 1 else width
    return ((sum(byte(n) * 256 ** (5 - n) for n in range(6)) if q == 0 else 256 ** 6 if q == 1 else 6) if q < 3
            else (code if q % 3 == 0 else span if q % 3 == 1 else old(2)) if span >= 549755813888
            else code * 16777216 + byte(old(2)) * 65536 + byte(old(2) + 1) * 256 + byte(old(2) + 2) if q % 3 == 0
            else span * 16777216 if q % 3 == 1 else old(2) + 3)

def amount(s: Nat) -> Nat:
    return findSymbol(coder(6 * s) // (coder(6 * s + 1) // running(4096)), 0, 2048) * spread(s) + coder(6 * s + 3) // (coder(6 * s + 4) // spread(s))

# A trellis code supplies one more bit.
@table(firstCorrection(rows))
def node(s: Nat) -> Nat:
    return 0 if s == 0 or 0 < sum(1 if s == firstCorrection(u * fronts * slots) else 0 for u in range(states())) else trellis(node(s - 1), amount(s - 1) % 2)

# Signed numbers below are stored plus 2^59.
def correction(s: Nat, size: Nat) -> Nat:
    return 576460752303423488 + size * (2 * amount(s) + node(s) % 2) - size * 4096 * spread(s)

slopeP = (3 - sqrt(8)) / (32 * mu * sigma * scale ** 2)
slopeQ = (3 + sqrt(8)) / (32 * mu * sigma * scale ** 2 * q4)
shiftQ = (slopeQ * qy / 8 - 1 / (2 * sigma) - sigma) / (slopeP - slopeQ * q4)
shiftP = -qy / 8 - q4 * shiftQ

def factor(x: Nat) -> Real:
    b = sectorOf(x // (17 * T))
    f = x // T % 17
    n = x % T
    e = b % 2
    return 1 / (3 * real(18014398509481984) ** (P - 1)) + (
        J0(e, n) if f == 0 else J1(e, n) if f == 1 else slopeQ * z0(n) + shiftQ if f == 2 else slopeQ * z1(n) if f == 3
        else (1 if n == 0 else 1 / q4) if f == 4 else slopeP * z0(n) + shiftP if f == 5 else slopeP * z1(n) if f == 6
        else qy * J0(e, n) if f == 7 else qy * J1(e, n) if f == 8
        else K0(e, n) if f == 9 else K1(e, n) if f == 10 else K2(e, n) if f == 11 else K3(e, n) if f == 12
        else sigma * (4 * n + 1) + 1 + mu / 2 - guess(b) - shiftP * shiftQ if f == 13
        else (q4 if f == 15 else 1) if n == 0 else 1 / J1(e, n) if f == 14 else 1 / ((slopeP if f == 15 else slopeQ) * z1(n)))

@table(states() * 17 * T)
def negative(x: Nat) -> Nat:
    return 1 if factor(x) < 0 else 0

@table(states() * 17 * T * P)
def fraction(q: Nat) -> Real:
    return abs(factor(q // P)) if q == 0 or q % P == 0 else (fraction(q - 1) - floorOf(fraction(q - 1), 0, 18014398509481984 // 2)) * 18014398509481984

@table(states() * 17 * T * P)
def digit(q: Nat) -> Nat:
    return floorOf(fraction(q), 0, 18014398509481984 // 2)

# A product of two digits in base 2^54 is lowPart + 2^54 highPart.
def lowPart(x: Nat, y: Nat) -> Nat:
    return x % 134217728 * (y % 134217728) + (x // 134217728 * (y % 134217728) + x % 134217728 * (y // 134217728)) % 134217728 * 134217728

def highPart(x: Nat, y: Nat) -> Nat:
    return x // 134217728 * (y // 134217728) + (x // 134217728 * (y % 134217728) + x % 134217728 * (y // 134217728)) // 134217728

# The digits of factor f % 14 at n, times factor 14 + f // 14 at m, from the last to the first, each with its carry.
@table(states() * 33 * T * T * P)
def ratio(q: Nat) -> Nat:
    x = q // P
    f = x // (T * T) % 33
    left = ((x // (33 * T * T) * 17 + f % 14) * T + x % T) * P
    right = ((x // (33 * T * T) * 17 + 14 + f // 14) * T + x // T % T) * P
    unused = 1 if (f % 14 == 4 and x % T > 1) or ((f == 7 or f == 8 or (f > 15 and f % 14 > 1 and f % 14 != 4 and f != 21 and f != 22)) and (x % T < x // T % T or x // T % T + 1 < x % T)) else 0
    count = P - q % P
    def one(m: Nat) -> Nat:
        return (lowPart(digit(left + m), digit(right + count - 1 - m)) if m < count else 0) + (highPart(digit(left + m), digit(right + count - m)) if count < P else 0)
    return (0 if unused == 1 else sum(one(7 * h + m) for h in range(count // 7 + 1) for m in range(min(count + 1 - 7 * h, 7)))
            + (0 if q == 0 or q % P == 0 else ratio(q - 1) // 18014398509481984))

@table(rows)
def rowInfo(r: Nat) -> Nat:
    return 4096 * firstSite(r) + (firstSite(r + 1) - firstSite(r))

@table(sites)
def siteInfo(s: Nat) -> Nat:
    return 96 * firstLimb(s) + (firstLimb(s + 1) - firstLimb(s))

# What a balanced digit x contributes to a column, times the consecutive digits a and b, plus 2^55.
def middle(a: Nat, b: Nat, x: Nat) -> Nat:
    x0 = x % 134217728 + 67108864
    x1 = x // 134217728 % 134217728 + 67108864
    return (a % 134217728 * x0 + b // 134217728 * x1 + ((a // 134217728 * x0 + a % 134217728 * x1 + 67108864) % 134217728 + 3 * 67108864 - a % 134217728) * 134217728
            + (b // 134217728 * x0 + b % 134217728 * x1 + 67108864) // 134217728 - (b + b // 134217728))

# Each site has three long numbers. An entry holds two balanced half digits, each plus 2^26, and above them the carry plus 256.
# No loop has eight steps, so none starts threads.
@table(3 * firstLimb(sites))
def work(p: Nat) -> Nat:
    def old(q: Nat) -> Nat:
        return work(q) if q < p else 0
    s = findSite(p // 3, siteNear(p // 24), 4)
    info = siteInfo(s)
    stage = (p - info // 32) // (info % 32)
    c = (p - info // 32) % (info % 32)
    r = rowOf(s)
    u = rowU(r)
    odd = sectorOf(u) // 2
    slot = r % slots
    i = order(slot) if slot <= I else rowI(r)
    j = rowJ(r) + (2 if slot <= turn else 0)
    k = s - firstSite(r)
    O = 576460752303423488
    # An unrolled loop over the digits.
    def run1(a: Nat, x: Nat, y: Nat, end: Nat) -> Nat:
        return middle(a, ratio(x - y) % 18014398509481984, old(y))
    def run2(a: Nat, x: Nat, y: Nat, end: Nat) -> Nat:
        b = ratio(x - y) % 18014398509481984
        return middle(a, b, old(y)) + (0 if y + 1 == end else run1(b, x, y + 1, end))
    def run3(a: Nat, x: Nat, y: Nat, end: Nat) -> Nat:
        b = ratio(x - y) % 18014398509481984
        return middle(a, b, old(y)) + (0 if y + 1 == end else run2(b, x, y + 1, end))
    def run4(a: Nat, x: Nat, y: Nat, end: Nat) -> Nat:
        b = ratio(x - y) % 18014398509481984
        return middle(a, b, old(y)) + (0 if y + 1 == end else run3(b, x, y + 1, end))
    def run5(a: Nat, x: Nat, y: Nat, end: Nat) -> Nat:
        b = ratio(x - y) % 18014398509481984
        return middle(a, b, old(y)) + (0 if y + 1 == end else run4(b, x, y + 1, end))
    … (26 more lines like those above)
        return middle(a, b, old(y)) + (0 if y + 1 == end else run13(b, x, y + 1, end))
    # Column c of (-1)^sign times the ratio (f, n, m), times number g of site y in the row.
    def term(sign: Nat, f: Nat, n: Nat, m: Nat, row: Nat, y: Nat, g: Nat) -> Nat:
        line = rowInfo(row)
        source = siteInfo(line // 4096 + y) if y < line % 4096 else 0
        left = (((33 * u + f) * T + m) * T + n + 1) * P - 1
        count = source % 32 - (c - 1)
        right = source // 32 + g * (source % 32) + (c - 1)
        plus = 0 if count == 0 else run14(ratio(left) if c == 0 else 0, left + right - (1 - c), right, right + count)
        return (O + plus - count * 2 * 18014398509481984 if (sign + (0 if f < 2 else negative((17 * u + f % 14) * T + n))) % 2 == 0
                else O + count * 2 * 18014398509481984 - plus)
    def ofC(sign: Nat, f: Nat, n: Nat, m: Nat, z: Nat, x: Nat, y: Nat) -> Nat:
        return term(sign + (odd if x < y else 0), f, n, m, rowAt(u, z, max(x, y)), min(x, y), 1)
    def ofV(sign: Nat, f: Nat, n: Nat, m: Nat, z: Nat, x: Nat, y: Nat) -> Nat:
        return term(sign + (odd if x < y else 0), f, n, m, ((u + 1) * fronts + 1 - (2 * z + max(x, y))) * slots + order(z), min(x, y), 2)
    # What the known entries of number g contribute to -(xi + eta) or -(xi - eta) at (x, k).
    def rest(sign: Nat, f: Nat, m: Nat, g: Nat, x: Nat) -> Nat:
        return (term(1, f, x, m, r - slots, k, g) + term(1, f + 1, x + 1, m, r - 2 * slots, k, g) + term(sign, f, k, m, r - slots, k, g)
              + term(sign, f + 1, k, m, r - slots, k - 1, g) + term(sign, f + 1, k + 1, m, r - slots, k + 1, g))
    def cross(sign: Nat, f: Nat, m: Nat, z: Nat, x: Nat, d: Nat) -> Nat:
        return (ofC(sign, f + d, x, m, z, x - d, k) + ofC(1, f + d, k, m, z, x, k - d)
              + (0 if d == 0 else ofC(sign, f + d, x + d, m, z, x + d, k) + ofC(1, f + d, k + d, m, z, x, k + d)))
    # The whole column of each number, plus 2^62.
    def forH(z: Nat, x: Nat) -> Nat:
        return (sum(cross(1, 9, x, z, x, d) for d in range(4)) + rest(1, 0, x, 0, x)
                + (correction(firstCorrection(r) + k, stepValue(step(u, i, j))) if c == 0 else O) - 12 * O)
    def forB() -> Nat:
        return (term(0, 4, 0, j + 2, r, k, 0) + rest(0, 0, j + 2, 1, j + 2) + term(1, 5, i, j + 2, r - 2 * slots, k, 2)
                + term(1, 6, i, j + 2, r - 1, k, 2) + ofV(1, 6, i + 1, j + 2, i + 1, j + 2, k) + ofC(1, 13, i, j + 2, i, j + 2, k)
                + term(1, 8, j + 2, j + 2, rowAt(u, i, j), k, 2) + term(1, 7, j + 2, j + 2, rowAt(u, i, j + 1), k, 2)
                + term(1, 8, j + 3, j + 2, rowAt(u, i, j + 2), k, 2) - 5 * O if i <= bend
                else ofV(0, 14, j - 1, 0, i + 1, j - 1, k) + ofV(0, 15, j - 1, 0, i + 1, j - 2, k) + ofV(0, 15, j, 0, i + 1, j, k)
                + ofV(1, 14, k, 0, i + 1, j - 1, k) + ofV(1, 15, k, 0, i + 1, j - 1, k - 1) + ofV(1, 15, k + 1, 0, i + 1, j - 1, k + 1) + 2 * O)
    def forV() -> Nat:
        return (term(0, 4, 1, j + 1, r, k, 1) + rest(0, 0, j + 1, 2, j + 1) + 2 * O if i <= bend
                else term(0, 18, 0, i + 1, r, k, 0) + term(1, 15, j, i + 1, r, k, 1) + rest(0, 14, i + 1, 1, j) + ofV(1, 19, i + 1, i + 1, i + 1, j, k)
                + ofV(1, 20, i + 2, i + 1, i + 2, j, k) + ofC(1, 27, i + 1, i + 1, i + 1, j, k) + term(1, 22, j, i + 1, rowAt(u, i, j), k, 2)
                + term(1, 21, j, i + 1, rowAt(u, i, j + 1), k, 2) + term(1, 22, j + 1, i + 1, rowAt(u, i, j + 2), k, 2) - 5 * O)
    def forA() -> Nat:
        return (term(0, 4, 0, j + 2, r - slot + i, k, 2) + rest(0, 0, j + 2, 0, j + 2) + ofC(1, 2, i, j + 2, i, j + 2, k)
                + ofC(1, 3, i, j + 2, i - 1, j + 2, k) + ofC(1, 3, i + 1, j + 2, i + 1, j + 2, k) - O if i < turn
                else cross(0, 0, 0, i + 1, j - 1, 0) + cross(0, 0, 0, i + 1, j - 1, 1) + 2 * O)
    def forC() -> Nat:
        return (term(0, 4, 0, j + 1, r, k, 0) + rest(0, 0, j + 1, 1, j + 1) + 2 * O if i < turn
                else ofV(0, 32, 0, i + 1, i + 1, j, k) + term(1, 29, j, i + 1, r, k, 0) + rest(0, 28, i + 1, 0, j)
                + ofC(1, 30, i + 1, i + 1, i + 1, j, k) + ofC(1, 31, i + 2, i + 1, i + 2, j, k) - O)
    def forY(z: Nat, x: Nat) -> Nat:
        return ofC(0, 0, k, 0, z, x, k) + ofC(0, 1, k, 0, z, x, k - 1) + ofC(0, 1, k + 1, 0, z, x, k + 1) + 5 * O
    column = (((forH(i, j + 3) if i <= bend else forH(i + 1, j + 1)) if stage == 0 else forB() if stage == 1 else forV()) if slot <= I
              else forA() if stage == 0 else forC() if stage == 1 else forY(i, j + 1) if i <= bend else forY(i + 1, j - 1))
    return column + (256 if c == 0 else old(p - 1) // 18014398509481984) + 67108864 * (134217728 + 1) - 256

@table(4, P)
def weight(b: Nat, l: Nat) -> Real:
    return real(2) ** (54 * l) / real(2) ** unit(b)

@table(4, P)
def bias(b: Nat, n: Nat) -> Real:
    return sum(weight(b, l) for l in range(n)) * (67108864 * (134217728 + 1))

def raw(b: Nat, i: Nat, j: Nat, k: Nat) -> Real:
    def value(s: Nat) -> Real:
        limbs = firstLimb(s + 1) - firstLimb(s)
        q = 3 * firstLimb(s) + limbs
        return sum(work(q + l) % 18014398509481984 * weight(b, l) for l in range(limbs)) - bias(b, limbs)
    return value(firstSite(rowAt(stateOf(b), i, j)) + k) if k < length(stateOf(b), i, j) else 0

# ---------- 5. The trial functions' energies and residuals ----------
def extent(b: Nat, i: Nat) -> Nat: ...
def residualData(b: Nat, i: Nat) -> Real: ...
def norm(b: Nat, i: Nat) -> Real: ...
def lowest() -> Nat: ...

def low(b: Nat) -> Real:
    return 5.707945172203159656864923…(385 characters) if b == 0 else 7.11678689483576 if b == 1 else 5.876185767646301569455949…(386 characters) if b == 2 else 7.60183325378623 if b == 3 else 7.30719330920709 if b == 4 else 8.30832469711518 if b == 5 else 7.88770830394765 if b == 6 else 9.48760400686496 if b == 7 else 0

def up(b: Nat) -> Real:
    return 5.707945172203159656864923…(385 characters) if b == 0 else 5.876185767646301569455949…(386 characters) if b == 2 else 0

def side(b: Nat, i: Nat) -> Nat:
    return min(extent(b, i), M) if i < M else 0

def coefficient(b: Nat, i: Nat, j: Nat, k: Nat) -> Real:
    return (0 if side(b, i) <= j or side(b, i) <= k else raw(b, i, j, k) if k < j
            else raw(b, i, k, j) if b // 2 == 0 else -raw(b, i, k, j) if j < k else 0)

def box(b: Nat, i: Nat) -> Nat:
    return max(max(max(side(b, i - 2), side(b, i - 1)), side(b, i)), max(side(b, i + 1), side(b, i + 2))) + 5

def residual(b: Nat, i: Nat) -> Real:
    return residualData(b, i) / real(4) ** unit(b)

# Slice i's part of <u, (H - low) u>. It is a million if the slice's squared residual or norm isn't as the data says.
@table(4, M + 5)
def part(b: Nat, i: Nat) -> Real:
    m = box(b, i)
    e = b % 2
    centre = H0(low(b), i)
    @table(m + 5, m + 5)
    def c(j: Nat, k: Nat) -> Real:
        return 0 if j + 5 < k else coefficient(b, i, j, k)
    @table(m + 3, m + 3)
    def before(j: Nat, k: Nat) -> Real:
        return 0 if j + 3 < k else coefficient(b, i - 1, j, k)
    @table(m + 3, m + 3)
    def after(j: Nat, k: Nat) -> Real:
        return 0 if j + 3 < k else coefficient(b, i + 1, j, k)
    @table(m + 4, m + 4)
    def cj(j: Nat, k: Nat) -> Real:
        return 0 if j + 4 < k else J1(e, j) * c(j - 1, k) + J1(e, j + 1) * c(j + 1, k)
    @table(m + 4, m + 4)
    def ck(j: Nat, k: Nat) -> Real:
        return 0 if j + 4 < k else J1(e, k) * c(j, k - 1) + J1(e, k + 1) * c(j, k + 1)
    @table(m + 4, m + 4)
    def d(j: Nat, k: Nat) -> Real:
        return 0 if j + 4 < k else (J0(e, j) - J0(e, k)) * c(j, k) + cj(j, k) - ck(j, k)
    @table(m + 3, m + 3)
    def g(j: Nat, k: Nat) -> Real:
        return 0 if j + 3 < k else (q4 * ((J0(e, j) - J0(e, k)) * d(j, k) + (J1(e, j) * d(j - 1, k) + J1(e, j + 1) * d(j + 1, k)) - (J1(e, k) * d(j, k - 1) + J1(e, k + 1) * d(j, k + 1)))
                + (G0(i) * c(j, k) + (G1(i) * before(j, k) + G1(i + 1) * after(j, k))))
    @table(m + 2, m + 2)
    def f(j: Nat, k: Nat) -> Real:
        return 0 if j + 2 < k else (J0(e, j) - J0(e, k)) * g(j, k) + (J1(e, j) * g(j - 1, k) + J1(e, j + 1) * g(j + 1, k)) - (J1(e, k) * g(j, k - 1) + J1(e, k + 1) * g(j, k + 1))
    @table(m + 2, m + 2)
    def y(j: Nat, k: Nat) -> Real:
        return 0 if j + 2 < k else J0(e, k) * c(j, k) + ck(j, k)
    @table(m + 1, m + 1)
    def h(j: Nat, k: Nat) -> Real:
        return 0 if j + 1 < k else (centre * c(j, k) + (H1(i) * before(j, k) + H1(i + 1) * after(j, k)) + (H2(i) * coefficient(b, i - 2, j, k) + H2(i + 2) * coefficient(b, i + 2, j, k))
                + ((J0(e, j) - J0(e, k)) * f(j, k) + (J1(e, j) * f(j - 1, k) + J1(e, j + 1) * f(j + 1, k)) - (J1(e, k) * f(j, k - 1) + J1(e, k + 1) * f(j, k + 1)))
                + qy * (J0(e, j) * y(j, k) + (J1(e, j) * y(j - 1, k) + J1(e, j + 1) * y(j + 1, k))))
    @table(m, m)
    def w(j: Nat, k: Nat) -> Real:
        return 0 if j < k else ((J0(e, j) + J0(e, k)) * h(j, k) + (J1(e, j) * h(j - 1, k) + J1(e, j + 1) * h(j + 1, k)) + (J1(e, k) * h(j, k - 1) + J1(e, k + 1) * h(j, k + 1))
                + ((K0(e, j) + K0(e, k)) * c(j, k)
                   + ((K1(e, j) * c(j - 1, k) + K1(e, j + 1) * c(j + 1, k)) + (K2(e, j) * c(j - 2, k) + K2(e, j + 2) * c(j + 2, k)) + (K3(e, j) * c(j - 3, k) + K3(e, j + 3) * c(j + 3, k)))
                   + ((K1(e, k) * c(j, k - 1) + K1(e, k + 1) * c(j, k + 1)) + (K2(e, k) * c(j, k - 2) + K2(e, k + 2) * c(j, k + 2)) + (K3(e, k) * c(j, k - 3) + K3(e, k + 3) * c(j, k + 3)))))
    def n(j: Nat, k: Nat) -> Real:
        return (J0(e, j) + J0(e, k)) * c(j, k) + cj(j, k) + ck(j, k)
    return (sum(2 * sum(c(j, k) * w(j, k) for k in range(j)) + c(j, j) * w(j, j) for j in range(m))
            if sum(2 * sum(w(j, k) * w(j, k) for k in range(j)) + w(j, j) * w(j, j) for j in range(m)) <= residual(b, i)
            and norm(b, i) <= sum(2 * sum(c(j, k) * n(j, k) for k in range(j)) + c(j, j) * n(j, j) for j in range(m))
            else 1000000)

error = real(M + 5) ** 3 * eta * real(10) ** 41

assert abs(tilt) <= 64 and abs(scale ** 2) <= 100000000 and abs(scale * kappa) <= 100000000 and abs(q4) <= 1000 and abs(qy) <= 100000000

assert all(role(b) == 0 or (
    all(abs(raw(b, i, j, k)) <= 1 for i in range(M) for j in range(side(b, i)) for k in range(j + 1))
    and all(abs(G0(i)) <= 100000000 and abs(G1(i)) <= 100000000 and abs(H0(low(b), i)) <= 100000000
            and abs(H1(i)) <= 100000000 and abs(H2(i)) <= 100000000 for i in range(M + 10))
    and all(part(b, i) < 1000000 for i in range(M + 5))
    and low(b) < up(b)
    and show(sum(part(b, i) for i in range(M + 5)) + error) < show((up(b) - low(b)) * (sum(norm(b, i) for i in range(M + 5)) - error))
    and (role(b) != 2 or up(b) <= level(b)
         and show(sum(residual(b, i) for i in range(M + 5)) + error) <= show(2 * scale * spare(b) * (sum(part(b, i) for i in range(M + 5)) - error)))) for b in range(4))

# ---------- 6. The bounds ----------
singletLow = 5.707945172203159656864923…(387 characters)
tripletLow = 5.876185767646301569455949…(388 characters)
claimLow = 0.021030074430392739073878…(385 characters)
claimHigh = 0.021030074430392739073878…(385 characters)

assert all((b < 4 or role(b) == 0) and low(b) <= level(b) and singletLow <= low(b) and ((b // 2 + b) % 2 == 0 or tripletLow <= low(b)) for b in range(8))

assert (role(0) != 0 and lowest() < 4 and role(lowest()) != 0 and (lowest() // 2 + lowest()) % 2 == 1
        and claimLow <= freq / 2 * tripletLow - freq / 2 * up(0) and freq / 2 * up(lowest()) - freq / 2 * singletLow <= claimHigh)
```

The certificate's arrays, by value or by size: role = [2, 0, 2, 0, 0, 0, 0, 0]; level: 8; spare = [2.1791312477987588, 1e-12, 2.8284271219177635, 1e-12, 1e-12, 1e-12, 1e-12, 1e-12]; quanta = 16; modes = [120, 120, 120, 84, 120, 84, 84, 84]; mostModes = 120; mA: 8 × 120; mB: 8 × 120; mD: 8 × 120; pairs = [36, 36, 36, 28]; mostPairs = 36; pB: 4 × 36; pD: 4 × 36; frameData: 4 × 36 × 36; liftData: 8 × 120; lowest = 2; places = 16; turnData = 8; bendData = 176; tally: 4096; trellis: 256 × 2; states = 2; sectorOf = [0, 2]; stateOf = [0, 0, 1, 0]; slices = 350; frontsData = 714; step: 2 × 348 × 482; stepValue: 204; spreadOfSlice: 2 × 350; spreadOfRow: 480; spreadOfEdge = [0, 13, 15, 10, 5, 3, 3, 2]; spreadOfCell: 2 × 22 × 31 × 19; spreadValue: 324; limbsOfCell: 2 × 59 × 81 × 49; growth: 2 × 480 × 350; widest = 480; unit = [669, 0, 669, 0]; sweeps = 78; accuracy = 1438; far = 2499; profile: 2500; residualData: 4 × 485; norm: 4 × 485; extent: 4 × 480; packed: 19922844; packedBytes = 19922844.

The calls to `show` printed:

```text
[4.957323228089676527386989e-377 +/- 4.56e-402]
[4.957319888362224646060555e-377 +/- 1.72e-402]
[4.558712405221085409481317e-376 +/- 1.13e-401]
[4.558718308577029673674451e-376 +/- 2.31e-401]
[2.571572295862307259222814e-377 +/- 2.69e-402]
[2.571570569801778638950682e-377 +/- 4.00e-402]
[3.069412894295491096952874e-376 +/- 4.71e-401]
[3.069416618944278321189005e-376 +/- 1.05e-401]
```

## Proof

Comments that start with `-->` or `/->` are Lean's own output: what is new in the first goal and its hypotheses before the next tactic, apart from very long entries. In them, … is a subterm that hasn't changed since that goal or hypothesis was last shown.

```lean
/-! # Orthonormal polynomials for the weight exp (-g x⁴/4 - t x²/2): Hermite's and Freud's -/
noncomputable section
namespace QD
open Polynomial

def pe (φ p : ℝ[X]) (x : ℝ) : ℝ := p.eval x * Real.exp (-φ.eval x)
def tw (φ p : ℝ[X]) : ℝ[X] := derivative p - derivative φ * p
def Conf (φ : ℝ[X]) : Prop := ∃ c C : ℝ, 0 < c ∧ ∀ x, c * x ^ 2 - C ≤ φ.eval x

lemma pe_hasDeriv (φ p : ℝ[X]) (x : ℝ) : HasDerivAt (pe φ p) (pe φ (tw φ p) x) x := by
  have := (p.hasDerivAt x).fun_mul (φ.hasDerivAt x).fun_neg.exp
  --> this : HasDerivAt (fun i => eval i p * Real.exp (-eval i φ)) (eval x (derivative p) * Real.exp (-eval x φ) + eval x p * (Real.exp (-eval x φ) * -eval x (derivative φ))) x
  refine HasDerivAt.congr_deriv this ?_
  --> ⊢ eval x (derivative p) * Real.exp (-eval x φ) + eval x p * (Real.exp (-eval x φ) * -eval x (derivative φ)) = pe φ (tw φ p) x
  simp [pe, tw]; /-> ⊢ … + -(eval x p * (Real.exp (-eval x φ) * eval x (derivative φ))) = (eval x (derivative p) - eval x (derivative φ) * eval x p) * Real.exp (-eval x φ) -/ ring

lemma pe_deriv (φ p : ℝ[X]) : deriv (pe φ p) = pe φ (tw φ p) :=
  _root_.funext fun x => (pe_hasDeriv φ p x).deriv

lemma pe_smooth (φ p : ℝ[X]) : ContDiff ℝ (⊤ : ℕ∞) (pe φ p) := by
  have h : ∀ q : ℝ[X], ContDiff ℝ (⊤ : ℕ∞) (fun x => q.eval x) := fun q => by
    --> q : ℝ[X]  ⊢ ContDiff ℝ ↑⊤ fun x => eval x q
    simpa using q.contDiff_aeval (𝕜 := ℝ) (⊤ : ℕ∞)
  exact (h p).mul (h φ).neg.exp

lemma poly_growth (p : ℝ[X]) : ∃ C k : ℝ, 0 ≤ C ∧ ∀ x, |p.eval x| ≤ C * Real.exp (k * |x|) := by
  induction p using Polynomial.induction_on' with
  | add p q hp hq =>
    --> q : ℝ[X];  hp : ∃ C k, 0 ≤ C ∧ ∀ (x : ℝ), |eval x p| ≤ C * Real.exp (k * |x|)
    --> hq : ∃ C k, 0 ≤ C ∧ ∀ (x : ℝ), |eval x q| ≤ C * Real.exp (k * |x|)
    --> ⊢ ∃ C k, 0 ≤ C ∧ ∀ (x : ℝ), |eval x (p + q)| ≤ C * Real.exp (k * |x|)
    obtain ⟨C, k, hC, h⟩ := hp
    --> C k : ℝ;  hC : 0 ≤ C;  h : ∀ (x : ℝ), |eval x p| ≤ C * Real.exp (k * |x|)
    obtain ⟨D, l, hD, h'⟩ := hq
    --> D l : ℝ;  hD : 0 ≤ D;  h' : ∀ (x : ℝ), |eval x q| ≤ D * Real.exp (l * |x|)
    refine ⟨C + D, max k l, by positivity, fun x => ?_⟩
    --> x : ℝ  ⊢ |eval x (p + q)| ≤ (C + D) * Real.exp (max k l * |x|)
    rw [eval_add, add_mul]
    --> ⊢ |eval x p + eval x q| ≤ C * Real.exp (max k l * |x|) + D * Real.exp (max k l * |x|)
    refine (abs_add_le _ _).trans (add_le_add ((h x).trans ?_) ((h' x).trans ?_)) <;> gcongr <;> simp
  | monomial n a =>
    --> n : ℕ;  a : ℝ  ⊢ ∃ C k, 0 ≤ C ∧ ∀ (x : ℝ), |eval x ((monomial n) a)| ≤ C * Real.exp (k * |x|)
    refine ⟨|a|, n, abs_nonneg _, fun x => ?_⟩
    --> x : ℝ  ⊢ |eval x ((monomial n) a)| ≤ |a| * Real.exp (↑n * |x|)
    rw [eval_monomial, abs_mul, abs_pow, Real.exp_nat_mul]
    --> ⊢ |a| * |x| ^ n ≤ |a| * Real.exp |x| ^ n
    gcongr
    --> ⊢ |x| ≤ Real.exp |x|
    linarith [Real.add_one_le_exp |x|]

lemma pe_decay {φ : ℝ[X]} (h : Conf φ) (p : ℝ[X]) (m : ℝ) :
    ∃ C, 0 ≤ C ∧ ∀ x, |pe φ p x| ≤ C * Real.exp (m * |x|) := by
  obtain ⟨c, D, hc, h⟩ := h
  --> c D : ℝ;  hc : 0 < c;  h : ∀ (x : ℝ), c * x ^ 2 - D ≤ eval x φ
  obtain ⟨C, k, hC, hp⟩ := poly_growth p
  --> C k : ℝ;  hC : 0 ≤ C;  hp : ∀ (x : ℝ), |eval x p| ≤ C * Real.exp (k * |x|)
  refine ⟨C * Real.exp (D + c * ((k - m) / (2 * c)) ^ 2), by positivity, fun x => ?_⟩
  --> x : ℝ  ⊢ |pe φ p x| ≤ C * Real.exp (D + c * ((k - m) / (2 * c)) ^ 2) * Real.exp (m * |x|)
  rw [pe, abs_mul, Real.abs_exp]
  --> ⊢ |eval x p| * Real.exp (-eval x φ) ≤ C * Real.exp (D + c * ((k - m) / (2 * c)) ^ 2) * Real.exp (m * |x|)
  refine (mul_le_mul_of_nonneg_right (hp x) (Real.exp_pos _).le).trans ?_
  --> ⊢ C * Real.exp (k * |x|) * Real.exp (-eval x φ) ≤ …
  rw [mul_assoc, mul_assoc, ← Real.exp_add, ← Real.exp_add]
  --> ⊢ C * Real.exp (k * |x| + -eval x φ) ≤ C * Real.exp (D + c * ((k - m) / (2 * c)) ^ 2 + m * |x|)
  refine mul_le_mul_of_nonneg_left (Real.exp_le_exp.2 ?_) hC
  --> ⊢ k * |x| + -eval x φ ≤ D + c * ((k - m) / (2 * c)) ^ 2 + m * |x|
  have h1 := h x
  --> h1 : c * x ^ 2 - D ≤ eval x φ
  have h2 : k = m + 2 * c * ((k - m) / (2 * c)) := by field_simp; /-> ⊢ k = m + (k - m) -/ ring
  generalize (k - m) / (2 * c) = y at *
  --> y : ℝ;  h2 : k = m + 2 * c * y  ⊢ k * |x| + -eval x φ ≤ D + c * y ^ 2 + m * |x|
  rw [← sq_abs x] at h1
  --> h1 : c * |x| ^ 2 - D ≤ eval x φ
  subst h2
  --> hp : ∀ (x : ℝ), |eval x p| ≤ C * Real.exp ((m + 2 * c * y) * |x|)
  --> ⊢ (m + 2 * c * y) * |x| + -eval x φ ≤ D + c * y ^ 2 + m * |x|
  nlinarith [mul_nonneg hc.le (sq_nonneg (|x| - y))]

lemma pe_integrable {φ : ℝ[X]} (h : Conf φ) (p : ℝ[X]) : Integrable (pe φ p) := by
  obtain ⟨C, -, hC⟩ := pe_decay h (p * (1 + X ^ 2)) 0
  --> C : ℝ;  hC : ∀ (x : ℝ), |pe φ (p * (1 + X ^ 2)) x| ≤ C * Real.exp (0 * |x|)
  refine (integrable_inv_one_add_sq.const_mul C).mono' (pe_smooth φ p).continuous.aestronglyMeasurable
    (ae_of_all _ fun x => ?_)
  --> x : ℝ  ⊢ ‖pe φ p x‖ ≤ C * (1 + x ^ 2)⁻¹
  have h1 := hC x
  --> h1 : |pe φ (p * (1 + X ^ 2)) x| ≤ C * Real.exp (0 * |x|)
  have h2 : pe φ (p * (1 + X ^ 2)) x = pe φ p x * (1 + x ^ 2) := by simp [pe]; /-> ⊢ eval x p * (1 + x ^ 2) * Real.exp (-eval x φ) = eval x p * Real.exp (-eval x φ) * (1 + x ^ 2) -/ ring
  have h3 : 0 < 1 + x ^ 2 := by positivity
  rw [h2, abs_mul, abs_of_pos h3] at h1
  --> h1 : |pe φ p x| * (1 + x ^ 2) ≤ C * Real.exp (0 * |x|)
  rw [← div_eq_mul_inv, le_div_iff₀ h3]
  --> ⊢ ‖pe φ p x‖ * (1 + x ^ 2) ≤ C
  simpa using h1

def PE (f : ℝ → ℝ) : Prop := ∃ φ p, Conf φ ∧ f = pe φ p

lemma PE.der {f} (h : PE f) : PE (deriv f) := by
  obtain ⟨φ, p, h, rfl⟩ := h; /-> φ p : ℝ[X];  h : Conf φ  ⊢ PE (deriv (pe φ p)) -/ exact ⟨φ, _, h, pe_deriv φ p⟩
lemma PE.smooth {f} (h : PE f) : ContDiff ℝ (⊤ : ℕ∞) f := by
  obtain ⟨φ, p, h, rfl⟩ := h; /-> φ p : ℝ[X];  h : Conf φ  ⊢ ContDiff ℝ (↑⊤) (pe φ p) -/ exact pe_smooth φ p
lemma PE.has {f} (h : PE f) (x : ℝ) : HasDerivAt f (deriv f x) x := by
  obtain ⟨φ, p, h, rfl⟩ := h; rw [pe_deriv]; /-> φ p : ℝ[X];  h : Conf φ  ⊢ HasDerivAt (pe φ p) (pe φ (tw φ p) x) x -/ exact pe_hasDeriv φ p x
lemma PE.decay {f} (h : PE f) (m : ℝ) : ∃ C, 0 ≤ C ∧ ∀ x, |f x| ≤ C * Real.exp (m * |x|) := by
  obtain ⟨φ, p, h, rfl⟩ := h; /-> φ p : ℝ[X];  h : Conf φ  ⊢ ∃ C, 0 ≤ C ∧ ∀ (x : ℝ), |pe φ p x| ≤ C * Real.exp (m * |x|) -/ exact pe_decay h p m

def dd (g t : ℝ) (a : ℕ → ℝ) (n : ℕ) : ℝ := a n * (g * (a (n - 1) ^ 2 + a n ^ 2 + a (n + 1) ^ 2) + t) / 2
def ee (g : ℝ) (a : ℕ → ℝ) (n : ℕ) : ℝ := g * (a n * a (n - 1) * a (n - 2)) / 2
def wt (g t : ℝ) : ℝ[X] := C (g / 8) * X ^ 4 + C (t / 4) * X ^ 2

lemma stieltjes (I : ℝ[X] →ₗ[ℝ] ℝ) (pos : ∀ p, p ≠ 0 → 0 < I (p * p))
    (even : ∀ p, I (p.comp (-X)) = I p) :
    ∃ (a : ℕ → ℝ) (p : ℕ → ℝ[X]), a 0 = 0 ∧ (∀ n, 0 < a (n + 1)) ∧ (∃ c, 0 < c ∧ p 0 = C c) ∧
      (∀ n, X * p n = a (n + 1) • p (n + 1) + a n • p (n - 1)) ∧
      ∀ n m, I (p n * p m) = if n = m then 1 else 0 := by
  have h1 : 0 < I 1 := by simpa using pos 1 one_ne_zero
  set c := (√(I 1))⁻¹ with hc
  have c0 : 0 < c := by positivity
  obtain ⟨a, p, a0, p0, ha, hp⟩ : ∃ (a : ℕ → ℝ) (p : ℕ → ℝ[X]), a 0 = 0 ∧ p 0 = C c ∧
      (∀ n, a (n + 1) = √(I ((X * p n - a n • p (n - 1)) * (X * p n - a n • p (n - 1))))) ∧
      ∀ n, p (n + 1) = (a (n + 1))⁻¹ • (X * p n - a n • p (n - 1)) := by
    let st : ℕ → ℝ × ℝ[X] × ℝ[X] := fun n => Nat.rec (0, C c, C c) (fun _ s =>
      let q := X * s.2.2 - s.1 • s.2.1
      (√(I (q * q)), s.2.2, (√(I (q * q)))⁻¹ • q)) n
    refine ⟨fun n => (st n).1, fun n => (st n).2.2, rfl, rfl, ?_, ?_⟩ <;> intro n <;> cases n <;> rfl
  have key : ∀ n, (∀ m ≤ n, (p m).degree = m) → (X * p n - a n • p (n - 1)).degree = ((n + 1 : ℕ) : WithBot ℕ) := by
    intro n ih
    --> n : ℕ;  ih : ∀ m ≤ n, (p m).degree = ↑m
    have h1 : (X * p n).degree = ((n + 1 : ℕ) : WithBot ℕ) := by rw [mul_comm, degree_mul_X, ih n le_rfl]; /-> ⊢ ↑n + 1 = ↑(n + 1) -/ rfl
    rw [degree_sub_eq_left_of_degree_lt, h1]
    --> ⊢ (a n • p (n - 1)).degree < (X * p n).degree
    refine (degree_smul_le _ _).trans_lt ?_
    --> ⊢ (p (n - 1)).degree < (X * p n).degree
    rw [h1, ih _ (by omega)]; /-> ⊢ ↑(n - 1) < ↑(n + 1) -/ exact_mod_cast (by omega : n - 1 < n + 1)
  have key2 : ∀ n, (∀ m ≤ n, (p m).degree = m) → 0 < a (n + 1) := fun n ih => by
    --> n : ℕ;  ih : ∀ m ≤ n, (p m).degree = ↑m  ⊢ 0 < a (n + 1)
    rw [ha]; /-> ⊢ 0 < √(I ((X * p n - a n • p (n - 1)) * (X * p n - a n • p (n - 1)))) -/ exact Real.sqrt_pos.2 (pos _ (ne_zero_of_coe_le_degree (key n ih).ge))
  have deg : ∀ n, (p n).degree = n := by
    intro n
    --> n : ℕ
    induction n using Nat.strong_induction_on with
    | _ n ih =>
      --> ih : ∀ m < n, (p m).degree = ↑m
      rcases n with _ | n
      --> ih : ∀ m < 0, (p m).degree = ↑m  ⊢ (p 0).degree = ↑0
      · rw [p0]; /-> ⊢ (C c).degree = ↑0 -/ exact degree_C c0.ne'
      --> ih : ∀ m < n + 1, (p m).degree = ↑m  ⊢ (p (n + 1)).degree = ↑(n + 1)
      · have ih' : ∀ m ≤ n, (p m).degree = m := fun m hm => ih m (by omega)
        rw [hp, smul_eq_C_mul, degree_C_mul (inv_ne_zero (key2 n ih').ne'), key n ih']
  have apos : ∀ n, 0 < a (n + 1) := fun n => key2 n fun m _ => deg m
  have hq : ∀ n, a (n + 1) • p (n + 1) = X * p n - a n • p (n - 1) := fun n => by
    --> n : ℕ  ⊢ a (n + 1) • p (n + 1) = X * p n - a n • p (n - 1)
    rw [hp n, smul_inv_smul₀ (apos n).ne']
  have rec' : ∀ n, X * p n = a (n + 1) • p (n + 1) + a n • p (n - 1) := fun n => by rw [hq]; /-> n : ℕ  ⊢ X * p n = X * p n - a n • p (n - 1) + a n • p (n - 1) -/ ring
  have par : ∀ n, (p n).comp (-X) = (-1) ^ n * p n := by
    intro n
    --> n : ℕ
    induction n using Nat.strong_induction_on with
    | _ n ih =>
      --> ih : ∀ m < n, (p m).comp (-X) = (-1) ^ m * p m
      rcases n with _ | _ | n
      --> ih : ∀ m < 0, (p m).comp (-X) = (-1) ^ m * p m  ⊢ (p 0).comp (-X) = (-1) ^ 0 * p 0
      · simp [p0]
      --> ih : ∀ m < 0 + 1, (p m).comp (-X) = (-1) ^ m * p m
      --> ⊢ (p (0 + 1)).comp (-X) = (-1) ^ (0 + 1) * p (0 + 1)
      · simp [hp 0, a0, p0]
      --> ih : ∀ m < n + 1 + 1, (p m).comp (-X) = (-1) ^ m * p m
      --> ⊢ (p (n + 1 + 1)).comp (-X) = (-1) ^ (n + 1 + 1) * p (n + 1 + 1)
      · rw [hp (n + 1)]
        --> ⊢ ((a (n + 1 + 1))⁻¹ • (X * p (n + 1) - a (n + 1) • p (n + 1 - 1))).comp (-X) = (-1) ^ (n + 1 + 1) * (a (n + 1 + 1))⁻¹ • (X * p (n + 1) - a (n + 1) • p (n + 1 - 1))
        simp only [smul_eq_C_mul, mul_comp, sub_comp, C_comp, X_comp, ih (n + 1) (by omega),
          Nat.add_sub_cancel, ih n (by omega)]
        --> ⊢ C (a (n + 1 + 1))⁻¹ * (-X * ((-1) ^ (n + 1) * p (n + 1)) - C (a (n + 1)) * ((-1) ^ n * p n)) = (-1) ^ (n + 1 + 1) * (C (a (n + 1 + 1))⁻¹ * (X * p (n + 1) - C (a (n + 1)) * p n))
        ring
  have odd : ∀ n, I (X * p n * p n) = 0 := fun n => by
    --> n : ℕ  ⊢ I (X * p n * p n) = 0
    have h := even (X * p n * p n)
    --> h : I ((X * p n * p n).comp (-X)) = I (X * p n * p n)
    have h2 : (X * p n * p n).comp (-X) = -(X * p n * p n) := by
      simp only [mul_comp, par, X_comp]
      --> ⊢ -X * ((-1) ^ n * p n) * ((-1) ^ n * p n) = -(X * p n * p n)
      rcases neg_one_pow_eq_or ℝ[X] n with h | h <;> rw [h] <;> ring
    rw [h2, map_neg] at h; /-> h : -I (X * p n * p n) = I (X * p n * p n) -/ linarith
  have norm : ∀ n, I (p n * p n) = 1 := by
    rintro (_ | n)
    --> ⊢ I (p 0 * p 0) = 1
    · have : C c * C c = (c * c) • (1 : ℝ[X]) := by simp [smul_eq_C_mul]
      rw [p0, this, map_smul, hc, ← mul_inv, Real.mul_self_sqrt h1.le]; /-> ⊢ (I 1)⁻¹ • I 1 = 1 -/ simp [h1.ne']
    --> n : ℕ  ⊢ I (p (n + 1) * p (n + 1)) = 1
    · have h := ha n
      --> h : a (n + 1) = √(I ((X * p n - a n • p (n - 1)) * (X * p n - a n • p (n - 1))))
      have h3 := apos n
      --> h3 : 0 < a (n + 1)
      have h2 := Real.sq_sqrt (Real.sqrt_pos.1 (h ▸ h3)).le
      --> h2 : √(I ((X * p n - a n • p (n - 1)) * (X * p n - a n • p (n - 1)))) ^ 2 = I ((X * p n - a n • p (n - 1)) * (X * p n - a n • p (n - 1)))
      rw [← h, ← hq] at h2
      --> h2 : a (n + 1) ^ 2 = I (a (n + 1) • p (n + 1) * a (n + 1) • p (n + 1))
      simp only [smul_mul_assoc, mul_smul_comm, map_smul, smul_eq_mul] at h2
      --> h2 : a (n + 1) ^ 2 = a (n + 1) * (a (n + 1) * I (p (n + 1) * p (n + 1)))
      field_simp at h2; /-> h2 : 1 = I (p (n + 1) * p (n + 1)) -/ exact h2.symm
  have orth : ∀ N, ∀ n ≤ N, ∀ m ≤ N, I (p n * p m) = if n = m then 1 else 0 := by
    intro N
    --> N : ℕ  ⊢ ∀ n ≤ N, ∀ m ≤ N, I (p n * p m) = if n = m then 1 else 0
    induction N with
    --> ⊢ ∀ n ≤ 0, ∀ m ≤ 0, I (p n * p m) = if n = m then 1 else 0
    | zero => intro n hn m hm; rw [Nat.le_zero.1 hn, Nat.le_zero.1 hm]; /-> n : ℕ;  hn : n ≤ 0;  m : ℕ;  hm : m ≤ 0  ⊢ I (p 0 * p 0) = if 0 = 0 then 1 else 0 -/ exact norm 0
    | succ N ih =>
      --> ih : ∀ n ≤ N, ∀ m ≤ N, I (p n * p m) = if n = m then 1 else 0
      --> ⊢ ∀ n ≤ N + 1, ∀ m ≤ N + 1, I (p n * p m) = if n = m then 1 else 0
      have h : ∀ m ≤ N, I (p (N + 1) * p m) = 0 := by
        intro m hm
        --> m : ℕ;  hm : m ≤ N
        have h1 : I (X * p N * p m) = a (N + 1) * I (p (N + 1) * p m) + a N * I (p (N - 1) * p m) := by
          rw [rec']; /-> ⊢ I ((a (N + 1) • p (N + 1) + a N • p (N - 1)) * p m) = … -/ simp [add_mul]
        have h2 : I (X * p N * p m) = a N * I (p (N - 1) * p m) := by
          rw [ih _ (by omega) m hm]
          --> ⊢ I (X * p N * p m) = a N * if N - 1 = m then 1 else 0
          rcases hm.eq_or_lt with rfl | hm
          --> ih : ∀ n ≤ m, ∀ m_1 ≤ m, I (p n * p m_1) = if n = m_1 then 1 else 0;  hm : m ≤ m
          --> h1 : I (X * p m * p m) = a (m + 1) * I (p (m + 1) * p m) + a m * I (p (m - 1) * p m)
          --> ⊢ I (X * p m * p m) = a m * if m - 1 = m then 1 else 0
          · rw [odd]; /-> ⊢ 0 = a m * if m - 1 = m then 1 else 0 -/ rcases m with _ | m <;> simp [a0]
          --> hm : m < N
          · rw [mul_right_comm, rec']
            --> ⊢ I ((a (m + 1) • p (m + 1) + a m • p (m - 1)) * p N) = a N * if N - 1 = m then 1 else 0
            simp only [add_mul, smul_mul_assoc, map_add, map_smul, smul_eq_mul]
            --> ⊢ a (m + 1) * I (p (m + 1) * p N) + a m * I (p (m - 1) * p N) = a N * if N - 1 = m then 1 else 0
            rw [ih _ (by omega) N le_rfl, ih _ (by omega) N le_rfl, if_neg (by omega : ¬ m - 1 = N)]
            --> ⊢ (a (m + 1) * if m + 1 = N then 1 else 0) + a m * 0 = a N * if N - 1 = m then 1 else 0
            by_cases h : m + 1 = N
            --> h : m + 1 = N
            · subst h; /-> ih : ∀ n ≤ m + 1, ∀ m_1 ≤ m + 1, I (p n * p m_1) = if n = m_1 then 1 else 0;  hm✝ : m ≤ m + 1;  h1 : I (X * p (m + 1) * p m) = a (m + 1 + 1) * I (p (m + 1 + 1) * p m) + a (m + 1) * I (p (m + 1 - 1) * p m);  hm : m < m + 1  ⊢ (a (m + 1) * if m + 1 = m + 1 then 1 else 0) + a m * 0 = a (m + 1) * if m + 1 - 1 = m then 1 else 0 -/ simp
            --> h : ¬m + 1 = N
            · rw [if_neg h, if_neg (by omega)]; /-> ⊢ a (m + 1) * 0 + a m * 0 = a N * 0 -/ simp
        have := (apos N).ne'
        --> this : a (N + 1) ≠ 0
        apply mul_left_cancel₀ this; /-> ⊢ a (N + 1) * I (p (N + 1) * p m) = a (N + 1) * 0 -/ linarith
      intro n hn m hm
      --> n : ℕ;  hn : n ≤ N + 1;  m : ℕ;  hm : m ≤ N + 1
      by_cases e : n = m
      --> e : n = m
      · simp [e, norm]
      --> e : ¬n = m
      rcases hn.eq_or_lt with rfl | hn
      --> hn : N + 1 ≤ N + 1;  e : ¬N + 1 = m  ⊢ I (p (N + 1) * p m) = if N + 1 = m then 1 else 0
      · rw [h m (by omega), if_neg e]
      --> hn : n < N + 1
      rcases hm.eq_or_lt with rfl | hm
      --> hm : N + 1 ≤ N + 1;  e : ¬n = N + 1  ⊢ I (p n * p (N + 1)) = if n = N + 1 then 1 else 0
      · rw [mul_comm, h n (by omega), if_neg e]
      --> hm : m < N + 1
      exact ih n (by omega) m (by omega)
  exact ⟨a, p, a0, apos, ⟨c, c0, p0⟩, rec', fun n m => orth (n + m) n (by omega) m (by omega)⟩

structure Sys (g t : ℝ) (a : ℕ → ℝ) (p : ℕ → ℝ[X]) : Prop where
  conf : Conf (wt g t)
  a0 : a 0 = 0
  apos : ∀ n, 0 < a (n + 1)
  p0 : ∃ c, 0 < c ∧ p 0 = C c
  step : ∀ n, X * p n = a (n + 1) • p (n + 1) + a n • p (n - 1)
  orth : ∀ n m, ∫ x, pe (wt g t) (p n) x * pe (wt g t) (p m) x = if n = m then 1 else 0
  der : ∀ n, tw (wt g t) (p n) = dd g t a n • p (n - 1) + ee g a n • p (n - 3)
    - dd g t a (n + 1) • p (n + 1) - ee g a (n + 3) • p (n + 3)
  freud : ∀ n, 2 * (a n * dd g t a n) = n

lemma exists_sys {g t : ℝ} (h : Conf (wt g t)) : ∃ a p, Sys g t a p := by
  set φ := wt g t with hφ
  have h2 : Conf (φ + φ) := by
    obtain ⟨c, C, hc, h⟩ := h
    --> c C : ℝ;  hc : 0 < c;  h : ∀ (x : ℝ), c * x ^ 2 - C ≤ eval x φ
    exact ⟨2 * c, 2 * C, by positivity, fun x => by rw [eval_add]; /-> x : ℝ  ⊢ 2 * c * x ^ 2 - 2 * C ≤ eval x φ + eval x φ -/ linarith [h x]⟩
  obtain ⟨I, hI⟩ : ∃ I : ℝ[X] →ₗ[ℝ] ℝ, ∀ p, I p = ∫ x, pe (φ + φ) p x := by
    refine ⟨⟨⟨fun p => ∫ x, pe (φ + φ) p x, fun p q => ?_⟩, fun c p => ?_⟩, fun _ => rfl⟩
    --> p q : ℝ[X]
    --> ⊢ ∫ (x : ℝ), pe (φ + φ) (p + q) x = (∫ (x : ℝ), pe (φ + φ) p x) + ∫ (x : ℝ), pe (φ + φ) q x
    · rw [← integral_add (pe_integrable h2 p) (pe_integrable h2 q)]; /-> ⊢ ∫ (x : ℝ), pe (φ + φ) (p + q) x = ∫ (a : ℝ), pe (φ + φ) p a + pe (φ + φ) q a -/ simp [pe, add_mul]
    --> c : ℝ;  p : ℝ[X]
    --> ⊢ { toFun := fun p => ∫ (x : ℝ), pe (φ + φ) p x, map_add' := ⋯ }.toFun (c • p) = (RingHom.id ℝ) c • { toFun := fun p => ∫ (x : ℝ), pe (φ + φ) p x, map_add' := ⋯ }.toFun p
    · simp [pe, mul_assoc, integral_const_mul]
  have pos : ∀ p, p ≠ 0 → 0 < I (p * p) := fun p hp => by
    --> p : ℝ[X];  hp : p ≠ 0  ⊢ 0 < I (p * p)
    obtain ⟨x, hx⟩ : ∃ x, p.eval x ≠ 0 := by
      by_contra! h; /-> h : ∀ (x : ℝ), eval x p = 0  ⊢ False -/ exact hp (Polynomial.funext (by simpa using h))
    rw [hI]
    --> ⊢ 0 < ∫ (x : ℝ), pe (φ + φ) (p * p) x
    refine integral_pos_of_integrable_nonneg_nonzero (x := x) (pe_smooth _ _).continuous (pe_integrable h2 _)
      (fun y => ?_) (by simp [pe, hx])
    --> y : ℝ  ⊢ 0 y ≤ pe (φ + φ) (p * p) y
    simp only [pe, eval_mul]; /-> ⊢ 0 y ≤ eval y p * eval y p * Real.exp (-eval y (φ + φ)) -/ exact mul_nonneg (mul_self_nonneg _) (Real.exp_pos _).le
  have even : ∀ p, I (p.comp (-X)) = I p := fun p => by
    --> p : ℝ[X]  ⊢ I (p.comp (-X)) = I p
    rw [hI, hI, ← integral_neg_eq_self]; congr 1; ext x
    --> x : ℝ  ⊢ pe (φ + φ) (p.comp (-X)) (-x) = pe (φ + φ) p x
    have : (-x) ^ 4 = x ^ 4 := by ring
    simp [pe, hφ, wt, this]
  have pear : ∀ p, I (derivative p) = 2 * I (derivative φ * p) := fun p => by
    --> p : ℝ[X]  ⊢ I (derivative p) = 2 * I (derivative φ * p)
    have := integral_eq_zero_of_hasDerivAt_of_integrable (pe_hasDeriv (φ + φ) p) (pe_integrable h2 _) (pe_integrable h2 _)
    --> this : ∫ (x : ℝ), pe (φ + φ) (tw (φ + φ) p) x = 0
    rw [← hI] at this
    --> this : I (tw (φ + φ) p) = 0
    simp only [tw, map_sub, map_add, add_mul] at this; /-> this : I (derivative p) - (I (derivative φ * p) + I (derivative φ * p)) = 0 -/ linarith
  obtain ⟨a, p, a0, apos, ⟨c, c0, p0⟩, step, orth⟩ := stieltjes I pos even
  --> a : ℕ → ℝ;  p : ℕ → ℝ[X];  a0 : a 0 = 0;  apos : ∀ (n : ℕ), 0 < a (n + 1);  c : ℝ;  c0 : 0 < c
  --> p0 : p 0 = C c;  step : ∀ (n : ℕ), X * p n = a (n + 1) • p (n + 1) + a n • p (n - 1)
  --> orth : ∀ (n m : ℕ), I (p n * p m) = if n = m then 1 else 0
  have hv : ∀ n, derivative φ * p n = dd g t a n • p (n - 1) + ee g a n • p (n - 3)
      + dd g t a (n + 1) • p (n + 1) + ee g a (n + 3) • p (n + 3) := fun n => by
    --> n : ℕ
    --> ⊢ derivative φ * p n = dd g t a n • p (n - 1) + ee g a n • p (n - 3) + dd g t a (n + 1) • p (n + 1) + ee g a (n + 3) • p (n + 3)
    have : derivative φ * p n = (g / 2) • (X * (X * (X * p n))) + (t / 2) • (X * p n) := by
      apply Polynomial.funext; intro x; simp [hφ, wt]; /-> x : ℝ  ⊢ (g / 8 * ((3 + 1) * x ^ 3) + t / 4 * ((1 + 1) * x)) * eval x (p n) = g / 2 * (x * (x * (x * eval x (p n)))) + t / 2 * (x * eval x (p n)) -/ ring
    rw [this]
    --> ⊢ (g / 2) • (X * (X * (X * p n))) + (t / 2) • (X * p n) = …
    rcases n with _ | _ | _ | n <;> simp only [step, mul_add, mul_smul_comm, dd, ee] <;>
      simp only [Nat.add_sub_cancel, Nat.reduceAdd, Nat.reduceSub, Nat.reduceSubDiff, a0, Nat.add_assoc] <;> module
  have low : ∀ m n, m ≤ n → I (derivative (p m) * p n) = 0 := by
    intro m
    --> m : ℕ  ⊢ ∀ (n : ℕ), m ≤ n → I (derivative (p m) * p n) = 0
    induction m using Nat.strong_induction_on with
    | _ m ih =>
      --> ih : ∀ m_1 < m, ∀ (n : ℕ), m_1 ≤ n → I (derivative (p m_1) * p n) = 0
      intro n hn
      --> n : ℕ;  hn : m ≤ n
      rcases m with _ | m
      --> ih : ∀ m < 0, ∀ (n : ℕ), m ≤ n → I (derivative (p m) * p n) = 0;  hn : 0 ≤ n
      --> ⊢ I (derivative (p 0) * p n) = 0
      · simp [p0]
      --> ih : ∀ m_1 < m + 1, ∀ (n : ℕ), m_1 ≤ n → I (derivative (p m_1) * p n) = 0;  hn : m + 1 ≤ n
      --> ⊢ I (derivative (p (m + 1)) * p n) = 0
      have h1 := congrArg (fun q => I (derivative q * p n)) (step m)
      --> h1 : I (derivative (X * p m) * p n) = I (derivative (a (m + 1) • p (m + 1) + a m • p (m - 1)) * p n)
      have h3 : derivative (X * p m) * p n = p m * p n + derivative (p m) * (X * p n) := by simp; /-> ⊢ (p m + X * derivative (p m)) * p n = p m * p n + derivative (p m) * (X * p n) -/ ring
      simp only [h3] at h1
      --> h1 : I (p m * p n + derivative (p m) * (X * p n)) = I (derivative (a (m + 1) • p (m + 1) + a m • p (m - 1)) * p n)
      simp only [step n, mul_add, add_mul, map_add, map_smul, mul_smul_comm, smul_mul_assoc, orth] at h1
      --> h1 : (if m = n then 1 else 0) + (a (n + 1) • I (derivative (p m) * p (n + 1)) + a n • I (derivative (p m) * p (n - 1))) = a (m + 1) • I (derivative (p (m + 1)) * p n) + a m • I (derivative (p (m - 1)) * p n)
      rw [ih m (by omega) _ (by omega), ih m (by omega) _ (by omega), ih (m - 1) (by omega) _ (by omega),
        if_neg (by omega)] at h1
      --> h1 : 0 + (a (n + 1) • 0 + a n • 0) = a (m + 1) • I (derivative (p (m + 1)) * p n) + a m • 0
      simpa [(apos m).ne'] using h1
  have ext : ∀ q, (∀ m, I (q * p m) = 0) → q = 0 := by
    intro q hq
    --> q : ℝ[X];  hq : ∀ (m : ℕ), I (q * p m) = 0
    have h1 : ∀ r : ℝ[X], ∀ m, I (r * q * p m) = 0 := by
      intro r
      --> r : ℝ[X]  ⊢ ∀ (m : ℕ), I (r * q * p m) = 0
      induction r using Polynomial.induction_on with
      --> b : ℝ  ⊢ ∀ (m : ℕ), I (C b * q * p m) = 0
      | C b => intro m; rw [mul_assoc, ← smul_eq_C_mul]; /-> m : ℕ  ⊢ I (b • (q * p m)) = 0 -/ simp [hq]
      --> s : ℝ[X];  hr : ∀ (m : ℕ), I (r * q * p m) = 0;  hs : ∀ (m : ℕ), I (s * q * p m) = 0
      --> ⊢ ∀ (m : ℕ), I ((r + s) * q * p m) = 0
      | add r s hr hs => intro m; /-> m : ℕ -/ simp [add_mul, hr, hs]
      | monomial k b ih =>
        --> k : ℕ;  b : ℝ;  ih : ∀ (m : ℕ), I (C b * X ^ k * q * p m) = 0
        --> ⊢ ∀ (m : ℕ), I (C b * X ^ (k + 1) * q * p m) = 0
        intro m
        --> m : ℕ
        rw [show C b * X ^ (k + 1) * q * p m = C b * X ^ k * q * (X * p m) by ring, step]
        --> ⊢ I (C b * X ^ k * q * (a (m + 1) • p (m + 1) + a m • p (m - 1))) = 0
        simp only [mul_add, mul_smul_comm, map_add, map_smul, ih]; /-> ⊢ a (m + 1) • 0 + a m • 0 = 0 -/ simp
    by_contra hne
    --> hne : ¬q = 0  ⊢ False
    have h3 := h1 q 0
    --> h3 : I (q * q * p 0) = 0
    rw [p0, mul_comm, ← smul_eq_C_mul, map_smul] at h3
    --> h3 : c • I (q * q) = 0
    exact (mul_pos c0 (pos q hne)).ne' h3
  have dz : ∀ n m, n ≤ m → dd g t a n * I (p (n - 1) * p m) = 0 ∧ ee g a n * I (p (n - 3) * p m) = 0 := by
    intro n m h
    --> n m : ℕ;  h : n ≤ m
    rcases n with _ | n
    --> h : 0 ≤ m  ⊢ dd g t a 0 * I (p (0 - 1) * p m) = 0 ∧ ee g a 0 * I (p (0 - 3) * p m) = 0
    · simp [dd, ee, a0]
    --> h : n + 1 ≤ m
    --> ⊢ dd g t a (n + 1) * I (p (n + 1 - 1) * p m) = 0 ∧ ee g a (n + 1) * I (p (n + 1 - 3) * p m) = 0
    · rw [orth, orth, if_neg (by omega), if_neg (by omega)]; /-> ⊢ dd g t a (n + 1) * 0 = 0 ∧ ee g a (n + 1) * 0 = 0 -/ simp
  have der : ∀ n, derivative (p n) = (2 * dd g t a n) • p (n - 1) + (2 * ee g a n) • p (n - 3) := fun n => by
    --> n : ℕ  ⊢ derivative (p n) = (2 * dd g t a n) • p (n - 1) + (2 * ee g a n) • p (n - 3)
    refine sub_eq_zero.1 (ext _ fun m => ?_)
    --> m : ℕ
    --> ⊢ I ((derivative (p n) - ((2 * dd g t a n) • p (n - 1) + (2 * ee g a n) • p (n - 3))) * p m) = 0
    simp only [sub_mul, add_mul, smul_mul_assoc, map_sub, map_add, map_smul, smul_eq_mul]
    --> ⊢ I (derivative (p n) * p m) - (2 * dd g t a n * I (p (n - 1) * p m) + 2 * ee g a n * I (p (n - 3) * p m)) = 0
    rcases le_or_gt n m with h | h
    --> h : n ≤ m
    · linarith [low n m h, (dz n m h).1, (dz n m h).2]
    --> h : m < n
    · have h1 := pear (p n * p m)
      --> h1 : I (derivative (p n * p m)) = 2 * I (derivative φ * (p n * p m))
      rw [derivative_mul, map_add, mul_comm (p n) (derivative _), low m n h.le, ← mul_assoc, hv] at h1
      --> h1 : I (derivative (p n) * p m) + 0 = 2 * I ((dd g t a n • p (n - 1) + ee g a n • p (n - 3) + dd g t a (n + 1) • p (n + 1) + ee g a (n + 3) • p (n + 3)) * p m)
      simp only [add_mul, smul_mul_assoc, map_add, map_smul, smul_eq_mul] at h1
      --> h1 : I (derivative (p n) * p m) + 0 = 2 * (dd g t a n * I (p (n - 1) * p m) + ee g a n * I (p (n - 3) * p m) + dd g t a (n + 1) * I (p (n + 1) * p m) + ee g a (n + 3) * I (p (n + 3) * p m))
      rw [orth (n + 1), orth (n + 3), if_neg (by omega), if_neg (by omega)] at h1
      --> h1 : I (derivative (p n) * p m) + 0 = 2 * (… + dd g t a (n + 1) * 0 + ee g a (n + 3) * 0)
      linarith
  refine ⟨a, p, h, a0, apos, ⟨c, c0, p0⟩, step, fun n m => ?_, fun n => ?_, fun n => ?_⟩
  --> n m : ℕ  ⊢ ∫ (x : ℝ), pe (wt g t) (p n) x * pe (wt g t) (p m) x = if n = m then 1 else 0
  · rw [← orth, hI]; congr 1; ext x; simp only [pe, eval_mul, eval_add, neg_add, Real.exp_add, ← hφ]; /-> x : ℝ  ⊢ eval x (p n) * Real.exp (-eval x φ) * (eval x (p m) * Real.exp (-eval x φ)) = eval x (p n) * eval x (p m) * (Real.exp (-eval x φ) * Real.exp (-eval x φ)) -/ ring
  --> n : ℕ
  --> ⊢ tw (wt g t) (p n) = dd g t a n • p (n - 1) + ee g a n • p (n - 3) - dd g t a (n + 1) • p (n + 1) - ee g a (n + 3) • p (n + 3)
  · rw [tw, ← hφ, hv, der]; /-> ⊢ (2 * dd g t a n) • p (n - 1) + (2 * ee g a n) • p (n - 3) - (… + dd g t a (n + 1) • p (n + 1) + ee g a (n + 3) • p (n + 3)) = dd g t a n • p (n - 1) + ee g a n • p (n - 3) - dd g t a (n + 1) • p (n + 1) - ee g a (n + 3) • p (n + 3) -/ module
  --> n : ℕ  ⊢ 2 * (a n * dd g t a n) = ↑n
  · have h1 : ∀ n, I (derivative (p (n + 1)) * p n) = 2 * dd g t a (n + 1) := fun n => by
      --> ⊢ I (derivative (p (n + 1)) * p n) = 2 * dd g t a (n + 1)
      rw [der]
      --> ⊢ I (((2 * dd g t a (n + 1)) • p (n + 1 - 1) + (2 * ee g a (n + 1)) • p (n + 1 - 3)) * p n) = 2 * dd g t a (n + 1)
      simp only [add_mul, smul_mul_assoc, map_add, map_smul, smul_eq_mul, orth]
      --> ⊢ ((2 * dd g t a (n + 1) * if n + 1 - 1 = n then 1 else 0) + 2 * ee g a (n + 1) * if n + 1 - 3 = n then 1 else 0) = 2 * dd g t a (n + 1)
      rcases n with _ | n
      --> ⊢ ((2 * dd g t a (0 + 1) * if 0 + 1 - 1 = 0 then 1 else 0) + 2 * ee g a (0 + 1) * if 0 + 1 - 3 = 0 then 1 else 0) = 2 * dd g t a (0 + 1)
      · simp [ee, a0]
      --> ⊢ ((2 * dd g t a (n + 1 + 1) * if n + 1 + 1 - 1 = n + 1 then 1 else 0) + 2 * ee g a (n + 1 + 1) * if n + 1 + 1 - 3 = n + 1 then 1 else 0) = 2 * dd g t a (n + 1 + 1)
      · rw [if_pos (by omega), if_neg (by omega)]; /-> ⊢ 2 * dd g t a (n + 1 + 1) * 1 + 2 * ee g a (n + 1 + 1) * 0 = 2 * dd g t a (n + 1 + 1) -/ ring
    induction n with
    --> ⊢ 2 * (a 0 * dd g t a 0) = ↑0
    | zero => simp [a0]
    | succ m ih =>
      --> m : ℕ;  ih : 2 * (a m * dd g t a m) = ↑m  ⊢ 2 * (a (m + 1) * dd g t a (m + 1)) = ↑(m + 1)
      have h4 := congrArg (fun q => I (derivative q * p m)) (step m)
      --> h4 : I (derivative (X * p m) * p m) = I (derivative (a (m + 1) • p (m + 1) + a m • p (m - 1)) * p m)
      have h3 : derivative (X * p m) * p m = p m * p m + derivative (p m) * (X * p m) := by simp; /-> ⊢ (p m + X * derivative (p m)) * p m = p m * p m + derivative (p m) * (X * p m) -/ ring
      simp only [h3] at h4
      --> h4 : I (p m * p m + derivative (p m) * (X * p m)) = I (derivative (a (m + 1) • p (m + 1) + a m • p (m - 1)) * p m)
      simp only [step m, mul_add, add_mul, map_add, map_smul, mul_smul_comm, smul_mul_assoc, orth, smul_eq_mul, h1] at h4
      --> h4 : (if True then 1 else 0) + (a (m + 1) * I (derivative (p m) * p (m + 1)) + a m * I (derivative (p m) * p (m - 1))) = a (m + 1) * (2 * dd g t a (m + 1)) + a m * I (derivative (p (m - 1)) * p m)
      rw [low m (m + 1) (by omega), low (m - 1) m (by omega)] at h4
      --> h4 : (if True then 1 else 0) + (a (m + 1) * 0 + …) = a (m + 1) * (2 * dd g t a (m + 1)) + a m * 0
      have h5 : a m * I (derivative (p m) * p (m - 1)) = 2 * (a m * dd g t a m) := by
        rcases m with _ | m
        --> ih : 2 * (a 0 * dd g t a 0) = ↑0
        --> h3 : derivative (X * p 0) * p 0 = p 0 * p 0 + derivative (p 0) * (X * p 0)
        --> h4 : (if True then 1 else 0) + (a (0 + 1) * 0 + a 0 * I (derivative (p 0) * p (0 - 1))) = a (0 + 1) * (2 * dd g t a (0 + 1)) + a 0 * 0
        --> ⊢ a 0 * I (derivative (p 0) * p (0 - 1)) = 2 * (a 0 * dd g t a 0)
        · simp [a0]
        --> ih : 2 * (a (m + 1) * dd g t a (m + 1)) = ↑(m + 1)
        --> h3 : derivative (X * p (m + 1)) * p (m + 1) = p (m + 1) * p (m + 1) + derivative (p (m + 1)) * (X * p (m + 1))
        --> h4 : (if True then 1 else 0) + (a (m + 1 + 1) * 0 + a (m + 1) * I (derivative (p (m + 1)) * p (m + 1 - 1))) = a (m + 1 + 1) * (2 * dd g t a (m + 1 + 1)) + a (m + 1) * 0
        --> ⊢ a (m + 1) * I (derivative (p (m + 1)) * p (m + 1 - 1)) = 2 * (a (m + 1) * dd g t a (m + 1))
        · rw [Nat.add_sub_cancel, h1]; /-> ⊢ a (m + 1) * (2 * dd g t a (m + 1)) = 2 * (a (m + 1) * dd g t a (m + 1)) -/ ring
      push_cast at h4 ⊢; /-> h4 : 1 + (a (m + 1) * 0 + a m * I (derivative (p m) * p (m - 1))) = a (m + 1) * (2 * dd g t a (m + 1)) + a m * 0  ⊢ 2 * (a (m + 1) * dd g t a (m + 1)) = ↑m + 1 -/ linarith

def j0 (a : ℕ → ℝ) (n : ℕ) : ℝ := a n ^ 2 + a (n + 1) ^ 2
def j1 (a : ℕ → ℝ) (n : ℕ) : ℝ := a n * a (n - 1)
def k0 (g t : ℝ) (a : ℕ → ℝ) (n : ℕ) : ℝ := dd g t a n ^ 2 + ee g a n ^ 2 + dd g t a (n + 1) ^ 2 + ee g a (n + 3) ^ 2
def k1 (g t : ℝ) (a : ℕ → ℝ) (n : ℕ) : ℝ :=
  ee g a n * dd g t a (n - 2) + dd g t a (n + 1) * ee g a (n + 1) - dd g t a n * dd g t a (n - 1)
def k2 (g t : ℝ) (a : ℕ → ℝ) (n : ℕ) : ℝ := -(dd g t a n * ee g a (n - 1) + ee g a n * dd g t a (n - 3))
def k3 (g : ℝ) (a : ℕ → ℝ) (n : ℕ) : ℝ := -(ee g a n * ee g a (n - 3))

variable {g t : ℝ} {a : ℕ → ℝ} {p : ℕ → ℝ[X]}

lemma Sys.step2 (h : Sys g t a p) (n : ℕ) :
    X * (X * p n) = j0 a n • p n + j1 a n • p (n - 2) + j1 a (n + 2) • p (n + 2) := by
  rcases n with _ | _ | n <;> simp only [h.step, mul_add, mul_smul_comm, j0, j1] <;>
    simp only [Nat.add_sub_cancel, Nat.reduceAdd, Nat.reduceSub, Nat.reduceSubDiff, h.a0, Nat.add_assoc] <;> module

lemma Sys.der2 (h : Sys g t a p) (n : ℕ) :
    -tw (wt g t) (tw (wt g t) (p n)) = k0 g t a n • p n + k1 g t a n • p (n - 2) + k1 g t a (n + 2) • p (n + 2)
      + k2 g t a n • p (n - 4) + k2 g t a (n + 4) • p (n + 4) + k3 g a n • p (n - 6) + k3 g a (n + 6) • p (n + 6) := by
  have h1 : ∀ φ p q, tw φ (p + q) = tw φ p + tw φ q := fun φ p q => by simp [tw]; /-> h : Sys g t a p✝;  φ p q : ℝ[X]  ⊢ derivative p + derivative q - derivative φ * (p + q) = derivative p - derivative φ * p + (derivative q - derivative φ * q) -/ ring
  have h2 : ∀ φ p q, tw φ (p - q) = tw φ p - tw φ q := fun φ p q => by simp [tw]; /-> h : Sys g t a p✝;  φ p q : ℝ[X]  ⊢ derivative p - derivative q - derivative φ * (p - q) = derivative p - derivative φ * p - (derivative q - derivative φ * q) -/ ring
  have h3 : ∀ φ p (c : ℝ), tw φ (c • p) = c • tw φ p := fun φ p q => by simp [tw, smul_sub]
  have d0 : dd g t a 0 = 0 := by simp [dd, h.a0]
  have e0 : ee g a 0 = 0 := by simp [ee, h.a0]
  have e1 : ee g a 1 = 0 := by simp [ee, h.a0]
  have e2 : ee g a 2 = 0 := by simp [ee, h.a0]
  simp only [h.der, h1, h2, h3, k0, k1, k2, k3]
  rcases n with _ | _ | _ | _ | _ | _ | n <;>
    simp only [Nat.add_sub_cancel, Nat.reduceAdd, Nat.reduceSub, Nat.reduceSubDiff, d0, e0, e1, e2, Nat.add_assoc] <;> module

lemma Sys.half (h : Sys g t a p) (j : ℕ) :
    (∃ q : ℝ[X], p (2 * j) = q.comp (X ^ 2)) ∧ ∃ q : ℝ[X], p (2 * j + 1) = X * q.comp (X ^ 2) := by
  have hp : ∀ n, p (n + 1) = (a (n + 1))⁻¹ • (X * p n - a n • p (n - 1)) := fun n => by
    --> n : ℕ  ⊢ p (n + 1) = (a (n + 1))⁻¹ • (X * p n - a n • p (n - 1))
    rw [h.step, add_sub_cancel_right, inv_smul_smul₀ (h.apos n).ne']
  obtain ⟨c, -, p0⟩ := h.p0
  --> c : ℝ;  p0 : p 0 = C c
  induction j with
  --> ⊢ (∃ q, p (2 * 0) = q.comp (X ^ 2)) ∧ ∃ q, p (2 * 0 + 1) = X * q.comp (X ^ 2)
  | zero => exact ⟨⟨C c, by simp [p0]⟩, (a 1)⁻¹ • C c, by simp [hp 0, h.a0, p0, smul_eq_C_mul]; /-> ⊢ C (a 1)⁻¹ * (C c * X) = X * (C (a 1)⁻¹ * C c) -/ ring⟩
  | succ j ih =>
    --> ih : (∃ q, p (2 * j) = q.comp (X ^ 2)) ∧ ∃ q, p (2 * j + 1) = X * q.comp (X ^ 2)
    --> ⊢ (∃ q, p (2 * (j + 1)) = q.comp (X ^ 2)) ∧ ∃ q, p (2 * (j + 1) + 1) = X * q.comp (X ^ 2)
    obtain ⟨⟨q, hq⟩, r, hr⟩ := ih
    --> q : ℝ[X];  hq : p (2 * j) = q.comp (X ^ 2);  r : ℝ[X];  hr : p (2 * j + 1) = X * r.comp (X ^ 2)
    obtain ⟨s, hs⟩ : ∃ s : ℝ[X], p (2 * (j + 1)) = s.comp (X ^ 2) :=
      ⟨(a (2 * j + 1 + 1))⁻¹ • (X * r - a (2 * j + 1) • q), by
        --> ⊢ p (2 * (j + 1)) = ((a (2 * j + 1 + 1))⁻¹ • (X * r - a (2 * j + 1) • q)).comp (X ^ 2)
        rw [show 2 * (j + 1) = 2 * j + 1 + 1 by ring, hp]; simp [hq, hr, smul_eq_C_mul]; left; /-> ⊢ X * (X * r.comp (X ^ 2)) = X ^ 2 * r.comp (X ^ 2) -/ ring⟩
    refine ⟨⟨s, hs⟩, (a (2 * (j + 1) + 1))⁻¹ • (s - a (2 * (j + 1)) • r), ?_⟩
    --> ⊢ p (2 * (j + 1) + 1) = X * ((a (2 * (j + 1) + 1))⁻¹ • (s - a (2 * (j + 1)) • r)).comp (X ^ 2)
    rw [hp, hs, show 2 * (j + 1) - 1 = 2 * j + 1 by omega, hr]; simp [smul_eq_C_mul]; /-> ⊢ C (a (2 * (j + 1) + 1))⁻¹ * (X * s.comp (X ^ 2) - C (a (2 * (j + 1))) * (X * r.comp (X ^ 2))) = X * (C (a (2 * (j + 1) + 1))⁻¹ * (s.comp (X ^ 2) - C (a (2 * (j + 1))) * r.comp (X ^ 2))) -/ ring

/-- The two bands at distance `s` from the diagonal of a symmetric matrix. -/
def band (s : ℕ) (k f : ℕ → ℝ) (j : ℕ) : ℝ := k j * f (j - s) + k (j + s) * f (j + s)
def tri (d k f : ℕ → ℝ) (j : ℕ) : ℝ := d j * f j + band 1 k f j
def xiOp (a : ℕ → ℝ) (e : ℕ) : (ℕ → ℝ) → ℕ → ℝ := tri (fun j => j0 a (2 * j + e)) (fun j => j1 a (2 * j + e))
def kinOp (t : ℝ) (a : ℕ → ℝ) (e : ℕ) (f : ℕ → ℝ) (j : ℕ) : ℝ :=
  tri (fun j => k0 1 t a (2 * j + e)) (fun j => k1 1 t a (2 * j + e)) f j
    + band 2 (fun j => k2 1 t a (2 * j + e)) f j + band 3 (fun j => k3 1 a (2 * j + e)) f j

/-- The basis in a parabolic coordinate. -/
structure Rad (t : ℝ) (a : ℕ → ℝ) (e : ℕ) (F : ℕ → ℝ → ℝ) : Prop where
  pe : ∀ j, PE (F j)
  mul : ∀ x, 0 < x → ∀ j, xiOp a e (F · x) j = x * F j x
  kin : ∀ x, 0 < x → ∀ j, kinOp t a e (F · x) j = -(4 * x * deriv (deriv (F j)) x + (4 * e + 2) * deriv (F j) x)
  orth : ∀ j k, ∫ u : ℝ, (u ^ 2) ^ e * (F j (u ^ 2) * F k (u ^ 2)) = if j = k then 1 else 0

lemma band_zero (a0 : a 0 = 0) {e : ℕ} (he : e ≤ 1) (g t : ℝ) :
    (∀ j < 1, j1 a (2 * j + e) = 0) ∧ (∀ j < 1, k1 g t a (2 * j + e) = 0) ∧
    (∀ j < 2, k2 g t a (2 * j + e) = 0) ∧ ∀ j < 3, k3 g a (2 * j + e) = 0 := by
  refine ⟨?_, ?_, ?_, ?_⟩ <;> intro j hj <;> interval_cases e <;> interval_cases j <;> simp [j1, k1, k2, k3, dd, ee, a0]

lemma band_double (s e : ℕ) (k f : ℕ → ℝ) (hk : ∀ j < s, k (2 * j + e) = 0) (j : ℕ) :
    band s (fun j => k (2 * j + e)) (fun j => f (2 * j + e)) j
      = k (2 * j + e) * f (2 * j + e - 2 * s) + k (2 * j + e + 2 * s) * f (2 * j + e + 2 * s) := by
  simp only [band, show 2 * (j + s) + e = 2 * j + e + 2 * s by ring]
  --> ⊢ k (2 * j + e) * f (2 * (j - s) + e) + … = k (2 * j + e) * f (2 * j + e - 2 * s) + k (2 * j + e + 2 * s) * f (2 * j + e + 2 * s)
  by_cases h : j < s
  --> h : j < s
  · simp [hk j h]
  --> h : ¬j < s
  · rw [show 2 * (j - s) + e = 2 * j + e - 2 * s by omega]

lemma Sys.xi (h : Sys g t a p) {e : ℕ} (he : e ≤ 1) (u : ℝ) (j : ℕ) :
    xiOp a e (fun j => (p (2 * j + e)).eval u) j = u ^ 2 * (p (2 * j + e)).eval u := by
  have := congrArg (eval u) (h.step2 (2 * j + e))
  --> this : eval u (X * (X * p (2 * j + e))) = eval u (j0 a (2 * j + e) • p (2 * j + e) + j1 a (2 * j + e) • p (2 * j + e - 2) + j1 a (2 * j + e + 2) • p (2 * j + e + 2))
  simp only [eval_mul, eval_X, eval_add, eval_smul, smul_eq_mul] at this
  --> this : u * (u * eval u (p (2 * j + e))) = j0 a (2 * j + e) * eval u (p (2 * j + e)) + j1 a (2 * j + e) * eval u (p (2 * j + e - 2)) + j1 a (2 * j + e + 2) * eval u (p (2 * j + e + 2))
  rw [xiOp, tri, band_double 1 e (j1 a) (fun n => (p n).eval u) (band_zero h.a0 he 0 0).1]
  --> ⊢ j0 a (2 * j + e) * eval u (p (2 * j + e)) + (j1 a (2 * j + e) * eval u (p (2 * j + e - 2 * 1)) + j1 a (2 * j + e + 2 * 1) * eval u (p (2 * j + e + 2 * 1))) = u ^ 2 * eval u (p (2 * j + e))
  linear_combination -this

lemma Sys.rad (h : Sys 1 t a p) {e : ℕ} (he : e ≤ 1) : ∃ F, Rad t a e F := by
  have : ∀ j, ∃ q : ℝ[X], p (2 * j + e) = X ^ e * q.comp (X ^ 2) := fun j => by
    --> j : ℕ  ⊢ ∃ q, p (2 * j + e) = X ^ e * q.comp (X ^ 2)
    interval_cases e
    --> he : 0 ≤ 1  ⊢ ∃ q, p (2 * j + 0) = X ^ 0 * q.comp (X ^ 2)
    · simpa using (h.half j).1
    --> he : 1 ≤ 1  ⊢ ∃ q, p (2 * j + 1) = X ^ 1 * q.comp (X ^ 2)
    · simpa using (h.half j).2
  choose q hq using this
  --> q : ℕ → ℝ[X];  hq : ∀ (j : ℕ), p (2 * j + e) = X ^ e * (q j).comp (X ^ 2)
  set φ : ℝ[X] := C (1 / 8) * X ^ 2 + C (t / 4) * X with hφ
  have hc : Conf φ := ⟨1 / 16, t ^ 2 / 4, by norm_num, fun x => by simp [hφ]; /-> x : ℝ  ⊢ 16⁻¹ * x ^ 2 ≤ 8⁻¹ * x ^ 2 + t / 4 * x + t ^ 2 / 4 -/ nlinarith [sq_nonneg (x + 2 * t)]⟩
  have root : ∀ x : ℝ, 0 < x → ∃ u : ℝ, 0 < u ∧ x = u ^ 2 := fun x hx => ⟨√x, by positivity, (Real.sq_sqrt hx.le).symm⟩
  refine ⟨fun j => pe φ (q j), fun j => ⟨φ, _, hc, rfl⟩, fun x hx j => ?_, fun x hx j => ?_, fun j k => ?_⟩
  --> x : ℝ;  hx : 0 < x;  j : ℕ  ⊢ xiOp a e (fun x_1 => pe φ (q x_1) x) j = x * pe φ (q j) x
  · obtain ⟨u, hu, rfl⟩ := root x hx
    --> u : ℝ;  hu : 0 < u;  hx : 0 < u ^ 2
    --> ⊢ xiOp a e (fun x => pe φ (q x) (u ^ 2)) j = u ^ 2 * pe φ (q j) (u ^ 2)
    have := h.xi he u j
    --> this : xiOp a e (fun j => eval u (p (2 * j + e))) j = u ^ 2 * eval u (p (2 * j + e))
    simp only [hq, xiOp, tri, band, pe, eval_mul, eval_pow, eval_X, eval_comp] at this ⊢
    --> this : j0 a (2 * j + e) * (u ^ e * eval (u ^ 2) (q j)) + (j1 a (2 * j + e) * (u ^ e * eval (u ^ 2) (q (j - 1))) + j1 a (2 * (j + 1) + e) * (u ^ e * eval (u ^ 2) (q (j + 1)))) = u ^ 2 * (u ^ e * eval (u ^ 2) (q j))
    --> ⊢ j0 a (2 * j + e) * (eval (u ^ 2) (q j) * Real.exp (-eval (u ^ 2) φ)) + (j1 a (2 * j + e) * (eval (u ^ 2) (q (j - 1)) * Real.exp (-eval (u ^ 2) φ)) + j1 a (2 * (j + 1) + e) * (eval (u ^ 2) (q (j + 1)) * Real.exp (-eval (u ^ 2) φ))) = u ^ 2 * (eval (u ^ 2) (q j) * Real.exp (-eval (u ^ 2) φ))
    apply mul_left_cancel₀ (pow_ne_zero e hu.ne')
    --> ⊢ u ^ e * (… + …) = u ^ e * (u ^ 2 * …)
    linear_combination Real.exp (-eval (u ^ 2) φ) * this
  --> x : ℝ;  hx : 0 < x;  j : ℕ
  --> ⊢ kinOp t a e (fun x_1 => pe φ (q x_1) x) j = -(4 * x * deriv (deriv (pe φ (q j))) x + (4 * ↑e + 2) * deriv (pe φ (q j)) x)
  · obtain ⟨u, hu, rfl⟩ := root x hx
    --> u : ℝ;  hu : 0 < u;  hx : 0 < u ^ 2
    --> ⊢ kinOp t a e (fun x => pe φ (q x) (u ^ 2)) j = -(4 * u ^ 2 * deriv (deriv (pe φ (q j))) (u ^ 2) + (4 * ↑e + 2) * deriv (pe φ (q j)) (u ^ 2))
    obtain ⟨-, z1, z2, z3⟩ := band_zero h.a0 he 1 t
    --> z1 : ∀ j < 1, k1 1 t a (2 * j + e) = 0;  z2 : ∀ j < 2, k2 1 t a (2 * j + e) = 0
    --> z3 : ∀ j < 3, k3 1 a (2 * j + e) = 0
    have h1 : kinOp t a e (fun j => (p (2 * j + e)).eval u) j = -(tw (wt 1 t) (tw (wt 1 t) (p (2 * j + e)))).eval u := by
      have := congrArg (eval u) (h.der2 (2 * j + e))
      --> this : eval u (-tw (wt 1 t) (tw (wt 1 t) (p (2 * j + e)))) = eval u (k0 1 t a (2 * j + e) • p (2 * j + e) + k1 1 t a (2 * j + e) • p (2 * j + e - 2) + k1 1 t a (2 * j + e + 2) • p (2 * j + e + 2) + k2 1 t a (2 * j + e) • p (2 * j + e - 4) + k2 1 t a (2 * j + e + 4) • p (2 * j + e + 4) + k3 1 a (2 * j + e) • p (2 * j + e - 6) + k3 1 a (2 * j + e + 6) • p (2 * j + e + 6))
      simp only [eval_neg, eval_add, eval_smul, smul_eq_mul] at this
      --> this : -eval u (tw (wt 1 t) (tw (wt 1 t) (p (2 * j + e)))) = k0 1 t a (2 * j + e) * eval u (p (2 * j + e)) + k1 1 t a (2 * j + e) * eval u (p (2 * j + e - 2)) + k1 1 t a (2 * j + e + 2) * eval u (p (2 * j + e + 2)) + k2 1 t a (2 * j + e) * eval u (p (2 * j + e - 4)) + k2 1 t a (2 * j + e + 4) * eval u (p (2 * j + e + 4)) + k3 1 a (2 * j + e) * eval u (p (2 * j + e - 6)) + k3 1 a (2 * j + e + 6) * eval u (p (2 * j + e + 6))
      rw [kinOp, tri, band_double 1 e _ (fun n => (p n).eval u) z1, band_double 2 e _ (fun n => (p n).eval u) z2,
        band_double 3 e _ (fun n => (p n).eval u) z3]
      --> ⊢ k0 1 t a (2 * j + e) * eval u (p (2 * j + e)) + (k1 1 t a (2 * j + e) * eval u (p (2 * j + e - 2 * 1)) + k1 1 t a (2 * j + e + 2 * 1) * eval u (p (2 * j + e + 2 * 1))) + (k2 1 t a (2 * j + e) * eval u (p (2 * j + e - 2 * 2)) + k2 1 t a (2 * j + e + 2 * 2) * eval u (p (2 * j + e + 2 * 2))) + (k3 1 a (2 * j + e) * eval u (p (2 * j + e - 2 * 3)) + k3 1 a (2 * j + e + 2 * 3) * eval u (p (2 * j + e + 2 * 3))) = …
      linear_combination -this
    have h2 : (tw (wt 1 t) (tw (wt 1 t) (p (2 * j + e)))).eval u =
        u ^ e * (4 * u ^ 2 * (tw φ (tw φ (q j))).eval (u ^ 2) + (4 * e + 2) * (tw φ (q j)).eval (u ^ 2)) := by
      rw [hq]
      --> ⊢ eval u (tw (wt 1 t) (tw (wt 1 t) (X ^ e * (q j).comp (X ^ 2)))) = …
      interval_cases e <;> simp [tw, wt, hφ, derivative_comp] <;> ring
    rw [h2] at h1
    --> h1 : … = -(u ^ e * (4 * u ^ 2 * eval (u ^ 2) (tw φ (tw φ (q j))) + (4 * ↑e + 2) * eval (u ^ 2) (tw φ (q j))))
    simp only [pe_deriv]
    --> ⊢ … = -(4 * u ^ 2 * pe φ (tw φ (tw φ (q j))) (u ^ 2) + (4 * ↑e + 2) * pe φ (tw φ (q j)) (u ^ 2))
    simp only [hq, kinOp, tri, band, pe, eval_mul, eval_pow, eval_X, eval_comp] at h1 ⊢
    apply mul_left_cancel₀ (pow_ne_zero e hu.ne')
    linear_combination Real.exp (-eval (u ^ 2) φ) * h1
  --> j k : ℕ
  --> ⊢ ∫ (u : ℝ), (u ^ 2) ^ e * (pe φ (q j) (u ^ 2) * pe φ (q k) (u ^ 2)) = if j = k then 1 else 0
  · have := h.orth (2 * j + e) (2 * k + e)
    --> this : ∫ (x : ℝ), pe (wt 1 t) (p (2 * j + e)) x * pe (wt 1 t) (p (2 * k + e)) x = if 2 * j + e = 2 * k + e then 1 else 0
    simp only [show 2 * j + e = 2 * k + e ↔ j = k by omega] at this
    --> this : ∫ (x : ℝ), pe (wt 1 t) (p (2 * j + e)) x * pe (wt 1 t) (p (2 * k + e)) x = if j = k then 1 else 0
    rw [← this]; congr 1; ext u
    --> u : ℝ  ⊢ … = pe (wt 1 t) (p (2 * j + e)) u * pe (wt 1 t) (p (2 * k + e)) u
    have : (wt 1 t).eval u = φ.eval (u ^ 2) := by simp [wt, hφ]; /-> ⊢ u ^ 4 = (u ^ 2) ^ 2 -/ ring
    simp only [pe, hq, this, eval_mul, eval_pow, eval_X, eval_comp]; /-> ⊢ (u ^ 2) ^ e * (eval (u ^ 2) (q j) * Real.exp (-eval (u ^ 2) φ) * (eval (u ^ 2) (q k) * Real.exp (-eval (u ^ 2) φ))) = u ^ e * eval (u ^ 2) (q j) * Real.exp (-eval (u ^ 2) φ) * (u ^ e * eval (u ^ 2) (q k) * Real.exp (-eval (u ^ 2) φ)) -/ ring

lemma exists_freud (t : ℝ) : ∃ a p, Sys 1 t a p :=
  exists_sys ⟨1, (t - 4) ^ 2 / 8, one_pos, fun x => by simp [wt]; /-> ⊢ x ^ 2 ≤ 8⁻¹ * x ^ 4 + t / 4 * x ^ 2 + (t - 4) ^ 2 / 8 -/ nlinarith [sq_nonneg (x ^ 2 + t - 4)]⟩

/-- Freud's equation, solved for the middle term. -/
def fmap (n : ℕ) (S : ℝ) : ℝ := 2 * n / (S + √(S ^ 2 + 4 * n))

lemma fmap_spec {n : ℕ} (hn : n ≠ 0) (S : ℝ) : 0 < fmap n S ∧ fmap n S * (fmap n S + S) = n := by
  have h0 : (0 : ℝ) < n := by positivity
  have h1 := Real.sq_sqrt (by positivity : 0 ≤ S ^ 2 + 4 * n)
  --> h1 : √(S ^ 2 + 4 * ↑n) ^ 2 = S ^ 2 + 4 * ↑n
  have h2 := Real.sqrt_nonneg (S ^ 2 + 4 * n)
  --> h2 : 0 ≤ √(S ^ 2 + 4 * ↑n)
  unfold fmap
  --> ⊢ 0 < 2 * ↑n / (S + √(S ^ 2 + 4 * ↑n)) ∧ 2 * ↑n / (S + √(S ^ 2 + 4 * ↑n)) * (2 * ↑n / (S + √(S ^ 2 + 4 * ↑n)) + S) = ↑n
  generalize √(S ^ 2 + 4 * n) = r at *
  --> r : ℝ;  h1 : r ^ 2 = S ^ 2 + 4 * ↑n;  h2 : 0 ≤ r
  --> ⊢ 0 < 2 * ↑n / (S + r) ∧ 2 * ↑n / (S + r) * (2 * ↑n / (S + r) + S) = ↑n
  have h3 : 0 < S + r := by nlinarith
  refine ⟨by positivity, ?_⟩
  --> ⊢ 2 * ↑n / (S + r) * (2 * ↑n / (S + r) + S) = ↑n
  field_simp; /-> ⊢ 2 * (2 * ↑n + S * (S + r)) = (S + r) ^ 2 -/ linarith

lemma root_anti {x y S T n : ℝ} (hn : 0 < n) (hx : 0 < x) (hy : 0 < y) (h1 : x * (x + S) = n) (h2 : y * (y + T) = n)
    (h : S ≤ T) : y ≤ x := by
  by_contra! h3
  --> h3 : x < y  ⊢ False
  have : 0 < x + S := by nlinarith
  nlinarith

lemma Sys.nonneg (h : Sys g t a p) (n : ℕ) : 0 ≤ a n := by rcases n with _ | n; /-> ⊢ 0 ≤ a 0 -/ exacts [h.a0.ge, (h.apos n).le]
lemma Sys.sq_pos (h : Sys g t a p) {n : ℕ} (hn : n ≠ 0) : 0 < a n ^ 2 := by
  obtain ⟨m, rfl⟩ := Nat.exists_eq_succ_of_ne_zero hn; /-> m : ℕ;  hn : m.succ ≠ 0  ⊢ 0 < a m.succ ^ 2 -/ exact pow_pos (h.apos m) 2
lemma Sys.equation (h : Sys 1 t a p) (n : ℕ) : a n ^ 2 * (a n ^ 2 + (a (n - 1) ^ 2 + a (n + 1) ^ 2 + t)) = n := by
  rw [← h.freud n, dd]; /-> ⊢ … = 2 * (a n * (a n * (1 * (a (n - 1) ^ 2 + a n ^ 2 + a (n + 1) ^ 2) + t) / 2)) -/ ring

lemma Sys.enclose (h : Sys 1 t a p) (W : ℕ) (it : ℕ → ℕ → ℝ) (h0 : ∀ n, it 0 n = 0) (h1 : ∀ k, it k 0 = 0)
    (hs : ∀ k n, n ≠ 0 → n + (k + 1) ≤ W → it (k + 1) n = fmap n (it k (n - 1) + it k (n + 1) + t)) (k : ℕ) :
    ∀ n, n + (2 * k + 1) ≤ W → a n ^ 2 ≤ it (2 * k + 1) n := by
  have up : ∀ k, (∀ n, n + k ≤ W → it k n ≤ a n ^ 2) → ∀ n, n + (k + 1) ≤ W → a n ^ 2 ≤ it (k + 1) n := fun k ih n l => by
    --> ih : ∀ (n : ℕ), n + k ≤ W → it k n ≤ a n ^ 2;  n : ℕ;  l : n + (k + 1) ≤ W  ⊢ a n ^ 2 ≤ it (k + 1) n
    by_cases hn : n = 0
    --> hn : n = 0
    · simp [hn, h1, h.a0]
    --> hn : ¬n = 0
    rw [hs k n hn l]
    --> ⊢ a n ^ 2 ≤ fmap n (it k (n - 1) + it k (n + 1) + t)
    exact root_anti (by positivity) (fmap_spec hn _).1 (h.sq_pos hn) (fmap_spec hn _).2 (h.equation n)
      (by linarith [ih (n - 1) (by omega), ih (n + 1) (by omega)])
  have lo : ∀ k, (∀ n, n + k ≤ W → a n ^ 2 ≤ it k n) → ∀ n, n + (k + 1) ≤ W → it (k + 1) n ≤ a n ^ 2 := fun k ih n l => by
    --> ih : ∀ (n : ℕ), n + k ≤ W → a n ^ 2 ≤ it k n;  n : ℕ;  l : n + (k + 1) ≤ W  ⊢ it (k + 1) n ≤ a n ^ 2
    by_cases hn : n = 0
    --> hn : n = 0
    · simp [hn, h1, h.a0]
    --> hn : ¬n = 0
    rw [hs k n hn l]
    --> ⊢ fmap n (it k (n - 1) + it k (n + 1) + t) ≤ a n ^ 2
    exact root_anti (by positivity) (h.sq_pos hn) (fmap_spec hn _).1 (h.equation n) (fmap_spec hn _).2
      (by linarith [ih (n - 1) (by omega), ih (n + 1) (by omega)])
  apply up
  --> ⊢ ∀ (n : ℕ), n + 2 * k ≤ W → it (2 * k) n ≤ a n ^ 2
  induction k with
  --> ⊢ ∀ (n : ℕ), n + 2 * 0 ≤ W → it (2 * 0) n ≤ a n ^ 2
  | zero => intro n _; rw [h0]; /-> n : ℕ;  a✝ : n + 2 * 0 ≤ W  ⊢ 0 ≤ a n ^ 2 -/ positivity
  --> ih : ∀ (n : ℕ), n + 2 * k ≤ W → it (2 * k) n ≤ a n ^ 2
  --> ⊢ ∀ (n : ℕ), n + 2 * (k + 1) ≤ W → it (2 * (k + 1)) n ≤ a n ^ 2
  | succ k ih => exact lo _ (up _ ih)

/-- A maximum principle: a near solution of Freud's equation is near the true one. -/
lemma Sys.near (h : Sys 1 t a p) (W : ℕ) (U b E : ℕ → ℝ) (hU : ∀ n ≤ W, a n ^ 2 ≤ U n) (b0 : b 0 = 0) (hW : U W + b W ≤ E W)
    (pos : ∀ n < W + 1, 0 < E n ∧ (n = 0 ∨ 0 < b n))
    (sup : ∀ n < W, n = 0 ∨ |b (n - 1) + b n + b (n + 1) + t - n / b n| + E (n - 1) + E (n + 1) < (1 + n / (U n * b n)) * E n) :
    ∀ n ≤ W, |a n ^ 2 - b n| ≤ E n := by
  obtain ⟨n, hn, mx⟩ := (Finset.range (W + 1)).exists_max_image (fun n => |a n ^ 2 - b n| / E n) (by simp)
  --> n : ℕ;  hn : n ∈ Finset.range (W + 1)
  --> mx : ∀ x' ∈ Finset.range (W + 1), |a x' ^ 2 - b x'| / E x' ≤ |a n ^ 2 - b n| / E n
  simp only [Finset.mem_range] at hn mx
  --> hn : n < W + 1;  mx : ∀ x' < W + 1, |a x' ^ 2 - b x'| / E x' ≤ |a n ^ 2 - b n| / E n
  have hr := div_mul_cancel₀ |a n ^ 2 - b n| (pos n hn).1.ne'
  --> hr : |a n ^ 2 - b n| / E n * E n = |a n ^ 2 - b n|
  generalize |a n ^ 2 - b n| / E n = r at *
  --> r : ℝ;  mx : ∀ x' < W + 1, |a x' ^ 2 - b x'| / E x' ≤ r;  hr : r * E n = |a n ^ 2 - b n|
  have mx' := fun m hm => (div_le_iff₀ (pos m hm).1).1 (mx m hm)
  --> mx' : ∀ m < W + 1, |a m ^ 2 - b m| ≤ r * E m
  suffices r ≤ 1 from fun m hm => (mx' m (by omega)).trans (mul_le_of_le_one_left (pos m (by omega)).1.le this)
  by_contra! r1
  --> r1 : 1 < r  ⊢ False
  have E0 := (pos n hn).1
  --> E0 : 0 < E n
  have n0 : n ≠ 0 := by rintro rfl; simp [h.a0, b0, E0.ne'] at hr; /-> hn : 0 < W + 1;  E0 : 0 < E 0;  hr : r = 0  ⊢ False -/ linarith
  have bp := (pos n hn).2.resolve_left n0
  --> bp : 0 < b n
  have ap := h.sq_pos n0
  --> ap : 0 < a n ^ 2
  have Un := hU n (by omega)
  --> Un : a n ^ 2 ≤ U n
  have nW : n ≠ W := by
    rintro rfl
    --> hU : ∀ n_1 ≤ n, a n_1 ^ 2 ≤ U n_1;  hW : U n + b n ≤ E n
    --> pos : ∀ n_1 < n + 1, 0 < E n_1 ∧ (n_1 = 0 ∨ 0 < b n_1)
    --> sup : ∀ n_1 < n, n_1 = 0 ∨ |b (n_1 - 1) + b n_1 + b (n_1 + 1) + t - ↑n_1 / b n_1| + E (n_1 - 1) + E (n_1 + 1) < (1 + ↑n_1 / (U n_1 * b n_1)) * E n_1
    --> hn : n < n + 1;  mx : ∀ x' < n + 1, |a x' ^ 2 - b x'| / E x' ≤ r
    --> mx' : ∀ m < n + 1, |a m ^ 2 - b m| ≤ r * E m  ⊢ False
    have : |a n ^ 2 - b n| ≤ E n := abs_le.2 ⟨by linarith, by linarith⟩
    nlinarith
  have s := (sup n (by omega)).resolve_left n0
  --> s : |b (n - 1) + b n + b (n + 1) + t - ↑n / b n| + E (n - 1) + E (n + 1) < (1 + ↑n / (U n * b n)) * E n
  have e : (1 + n / (a n ^ 2 * b n)) * (a n ^ 2 - b n) =
      -((b (n - 1) + b n + b (n + 1) + t - n / b n) + (a (n - 1) ^ 2 - b (n - 1)) + (a (n + 1) ^ 2 - b (n + 1))) := by
    rw [← h.equation n]; generalize a n ^ 2 = x at ap; field_simp; /-> x : ℝ;  ap : 0 < x  ⊢ (b n + (x + (a (n - 1) ^ 2 + a (n + 1) ^ 2 + t))) * (x - b n) = -(b n * (b (n - 1) + b n + b (n + 1) + t) - x * (x + (a (n - 1) ^ 2 + a (n + 1) ^ 2 + t)) + b n * (a (n - 1) ^ 2 - b (n - 1)) + b n * (a (n + 1) ^ 2 - b (n + 1))) -/ ring
  have l := (congrArg abs e).le.trans ((abs_neg _).le.trans (abs_add_three _ _ _))
  --> l : |(1 + ↑n / (a n ^ 2 * b n)) * (a n ^ 2 - b n)| ≤ |b (n - 1) + b n + b (n + 1) + t - ↑n / b n| + |a (n - 1) ^ 2 - b (n - 1)| + |a (n + 1) ^ 2 - b (n + 1)|
  rw [abs_mul, abs_of_pos (by positivity), ← hr] at l
  --> l : (1 + ↑n / (a n ^ 2 * b n)) * (r * E n) ≤ …
  have l2 : (1 + n / (U n * b n)) * (r * E n) ≤ (1 + n / (a n ^ 2 * b n)) * (r * E n) := by gcongr
  have l3 := mul_lt_mul_of_pos_left s (by linarith : 0 < r)
  --> l3 : r * (|b (n - 1) + b n + b (n + 1) + t - ↑n / b n| + E (n - 1) + E (n + 1)) < r * ((1 + ↑n / (U n * b n)) * E n)
  have l4 := le_mul_of_one_le_left (abs_nonneg (b (n - 1) + b n + b (n + 1) + t - n / b n)) r1.le
  --> l4 : |b (n - 1) + b n + b (n + 1) + t - ↑n / b n| ≤ r * |b (n - 1) + b n + b (n + 1) + t - ↑n / b n|
  linarith [mx' (n - 1) (by omega), mx' (n + 1) (by omega)]

/-! Hermite functions -/

def hs (n : ℕ) : ℝ := √(n / 2)
@[simp] lemma hs_zero : hs 0 = 0 := by simp [hs]
lemma hs_sq (n : ℕ) : hs n ^ 2 = n / 2 := Real.sq_sqrt (by positivity)

lemma exists_hermite : ∃ p, Sys 0 2 hs p := by
  obtain ⟨a, p, h⟩ := exists_sys (g := 0) (t := 2) ⟨1 / 2, 0, by norm_num, fun x => by norm_num [wt]⟩
  --> a : ℕ → ℝ;  p : ℕ → ℝ[X];  h : Sys 0 2 a p
  have : hs = a := _root_.funext fun n => by
    --> n : ℕ  ⊢ hs n = a n
    have an : 0 ≤ a n := by rcases n with _ | n; exacts [h.a0.ge, (h.apos n).le]
    rw [hs, ← Real.sqrt_sq an, ← h.freud n, dd]; congr 1; /-> ⊢ 2 * (a n * (a n * (0 * (a (n - 1) ^ 2 + a n ^ 2 + a (n + 1) ^ 2) + 2) / 2)) / 2 = a n ^ 2 -/ ring
  exact ⟨p, this ▸ h⟩

def hp : ℕ → ℝ[X] := exists_hermite.choose
lemma hp_sys : Sys 0 2 hs hp := exists_hermite.choose_spec
def hf (n : ℕ) : ℝ → ℝ := pe (wt 0 2) (hp n)

lemma hf_pe (n : ℕ) : PE (hf n) := ⟨_, _, hp_sys.conf, rfl⟩
@[fun_prop] lemma hf_cont (n : ℕ) : Continuous (hf n) := (hf_pe n).smooth.continuous
lemma hf_orth (n m : ℕ) : ∫ x, hf n x * hf m x = if n = m then 1 else 0 := hp_sys.orth n m
lemma hf_mul (n : ℕ) (x : ℝ) : x * hf n x = hs (n + 1) * hf (n + 1) x + hs n * hf (n - 1) x := by
  have := congrArg (eval x) (hp_sys.step n)
  --> this : eval x (X * hp n) = eval x (hs (n + 1) • hp (n + 1) + hs n • hp (n - 1))
  simp only [eval_mul, eval_X, eval_add, eval_smul, smul_eq_mul] at this
  --> this : x * eval x (hp n) = hs (n + 1) * eval x (hp (n + 1)) + hs n * eval x (hp (n - 1))
  simp only [hf, pe, ← mul_assoc, this]; /-> ⊢ (hs (n + 1) * eval x (hp (n + 1)) + hs n * eval x (hp (n - 1))) * Real.exp (-eval x (wt 0 2)) = hs (n + 1) * eval x (hp (n + 1)) * Real.exp (-eval x (wt 0 2)) + hs n * eval x (hp (n - 1)) * Real.exp (-eval x (wt 0 2)) -/ ring
lemma hf_deriv (n : ℕ) (x : ℝ) : deriv (hf n) x = hs n * hf (n - 1) x - hs (n + 1) * hf (n + 1) x := by
  rw [hf, pe_deriv, hp_sys.der]; simp [hf, pe, dd, ee]; /-> ⊢ (hs n * eval x (hp (n - 1)) - hs (n + 1) * eval x (hp (n + 1))) * Real.exp (-eval x (wt 0 2)) = hs n * (eval x (hp (n - 1)) * Real.exp (-eval x (wt 0 2))) - hs (n + 1) * (eval x (hp (n + 1)) * Real.exp (-eval x (wt 0 2))) -/ ring
lemma hf_deriv2 (n : ℕ) (x : ℝ) : deriv (deriv (hf n)) x = (x ^ 2 - (2 * n + 1)) * hf n x := by
  rw [_root_.funext (hf_deriv n), ((((hf_pe _).has x).const_mul _).fun_sub (((hf_pe _).has x).const_mul _)).deriv, hf_deriv, hf_deriv]
  --> ⊢ hs n * (hs (n - 1) * hf (n - 1 - 1) x - hs (n - 1 + 1) * hf (n - 1 + 1) x) - hs (n + 1) * (hs (n + 1) * hf (n + 1 - 1) x - hs (n + 1 + 1) * hf (n + 1 + 1) x) = (x ^ 2 - (2 * ↑n + 1)) * hf n x
  have h1 := hf_mul n x
  --> h1 : x * hf n x = hs (n + 1) * hf (n + 1) x + hs n * hf (n - 1) x
  have h2 := hf_mul (n + 1) x
  --> h2 : x * hf (n + 1) x = hs (n + 1 + 1) * hf (n + 1 + 1) x + hs (n + 1) * hf (n + 1 - 1) x
  have h3 := hf_mul (n - 1) x
  --> h3 : x * hf (n - 1) x = hs (n - 1 + 1) * hf (n - 1 + 1) x + hs (n - 1) * hf (n - 1 - 1) x
  have h4 : hs n * (hs (n - 1 + 1) * hf (n - 1 + 1) x) = n / 2 * hf n x := by
    rw [← hs_sq]; rcases n with _ | n <;> simp; /-> h1 : x * hf (n + 1) x = hs (n + 1 + 1) * hf (n + 1 + 1) x + hs (n + 1) * hf (n + 1 - 1) x;  h2 : x * hf (n + 1 + 1) x = hs (n + 1 + 1 + 1) * hf (n + 1 + 1 + 1) x + hs (n + 1 + 1) * hf (n + 1 + 1 - 1) x;  h3 : x * hf (n + 1 - 1) x = hs (n + 1 - 1 + 1) * hf (n + 1 - 1 + 1) x + hs (n + 1 - 1) * hf (n + 1 - 1 - 1) x  ⊢ hs (n + 1) * (hs (n + 1) * hf (n + 1) x) = hs (n + 1) ^ 2 * hf (n + 1) x -/ ring
  have h5 := hs_sq (n + 1)
  --> h5 : hs (n + 1) ^ 2 = ↑(n + 1) / 2
  simp only [Nat.add_sub_cancel, Nat.cast_add, Nat.cast_one] at *
  --> h2 : x * hf (n + 1) x = hs (n + 1 + 1) * hf (n + 1 + 1) x + hs (n + 1) * hf n x
  --> h5 : hs (n + 1) ^ 2 = (↑n + 1) / 2
  --> ⊢ … - hs (n + 1) * (hs (n + 1) * hf n x - hs (n + 1 + 1) * hf (n + 1 + 1) x) = (x ^ 2 - (2 * ↑n + 1)) * hf n x
  linear_combination (-x) * h1 - hs (n + 1) * h2 - hs n * h3 - 2 * h4 - 2 * hf n x * h5
lemma hf_xi (x : ℝ) (i : ℕ) : xiOp hs 0 (fun i => hf (2 * i) x) i = x ^ 2 * hf (2 * i) x := by
  have := hp_sys.xi (Nat.zero_le 1) x i
  --> this : xiOp hs 0 (fun j => eval x (hp (2 * j + 0))) i = x ^ 2 * eval x (hp (2 * i + 0))
  simp only [xiOp, tri, band, hf, pe, add_zero] at this ⊢
  --> this : j0 hs (2 * i) * eval x (hp (2 * i)) + (j1 hs (2 * i) * eval x (hp (2 * (i - 1))) + j1 hs (2 * (i + 1)) * eval x (hp (2 * (i + 1)))) = x ^ 2 * eval x (hp (2 * i))
  --> ⊢ j0 hs (2 * i) * (eval x (hp (2 * i)) * Real.exp (-eval x (wt 0 2))) + (j1 hs (2 * i) * (eval x (hp (2 * (i - 1))) * Real.exp (-eval x (wt 0 2))) + j1 hs (2 * (i + 1)) * (eval x (hp (2 * (i + 1))) * Real.exp (-eval x (wt 0 2)))) = x ^ 2 * (eval x (hp (2 * i)) * Real.exp (-eval x (wt 0 2)))
  linear_combination Real.exp (-eval x (wt 0 2)) * this
lemma hf_succ (n : ℕ) (x : ℝ) : hf (n + 1) x = (x * hf n x - hs n * hf (n - 1) x) / hs (n + 1) := by
  have := (hp_sys.apos n).ne'
  --> this : hs (n + 1) ≠ 0
  rw [hf_mul]; field_simp; /-> ⊢ hf (n + 1) x * hs (n + 1) = hf (n + 1) x * hs (n + 1) + hs n * hf (n - 1) x - hs n * hf (n - 1) x -/ ring
lemma hf_zero (x : ℝ) : hf 0 x = 1 / √(√Real.pi) * Real.exp (-x ^ 2 / 2) := by
  obtain ⟨c, c0, h⟩ := hp_sys.p0
  --> c : ℝ;  c0 : 0 < c;  h : hp 0 = C c
  have h1 : ∀ x, hf 0 x = c * Real.exp (-x ^ 2 / 2) := fun x => by
    --> ⊢ hf 0 x = c * Real.exp (-x ^ 2 / 2)
    simp [hf, pe, h, wt]; left; /-> ⊢ -(2 / 4 * x ^ 2) = -x ^ 2 / 2 -/ ring
  have h2 := hf_orth 0 0
  --> h2 : ∫ (x : ℝ), hf 0 x * hf 0 x = if 0 = 0 then 1 else 0
  have h3 : ∀ x, hf 0 x * hf 0 x = c ^ 2 * Real.exp (-1 * x ^ 2) := fun x => by
    --> ⊢ hf 0 x * hf 0 x = c ^ 2 * Real.exp (-1 * x ^ 2)
    rw [h1, mul_mul_mul_comm, ← Real.exp_add]; /-> ⊢ c * c * Real.exp (-x ^ 2 / 2 + -x ^ 2 / 2) = c ^ 2 * Real.exp (-1 * x ^ 2) -/ ring_nf
  simp only [h3, integral_const_mul, integral_gaussian, div_one, if_true] at h2
  --> h2 : c ^ 2 * √Real.pi = 1
  rw [h1]; congr 1
  --> ⊢ c = 1 / √√Real.pi
  rw [eq_div_iff (by positivity), ← Real.sqrt_sq c0.le, ← Real.sqrt_mul (by positivity), h2, Real.sqrt_one]
lemma hf_neg (n : ℕ) (x : ℝ) : hf n (-x) = (-1) ^ n * hf n x := by
  induction n using Nat.strong_induction_on with
  | _ n ih =>
    --> ih : ∀ m < n, hf m (-x) = (-1) ^ m * hf m x
    rcases n with _ | _ | n
    --> ih : ∀ m < 0, hf m (-x) = (-1) ^ m * hf m x  ⊢ hf 0 (-x) = (-1) ^ 0 * hf 0 x
    · simp [hf_zero]
    --> ih : ∀ m < 0 + 1, hf m (-x) = (-1) ^ m * hf m x  ⊢ hf (0 + 1) (-x) = (-1) ^ (0 + 1) * hf (0 + 1) x
    · simp [hf_succ 0, hf_zero, neg_div]
    --> ih : ∀ m < n + 1 + 1, hf m (-x) = (-1) ^ m * hf m x
    --> ⊢ hf (n + 1 + 1) (-x) = (-1) ^ (n + 1 + 1) * hf (n + 1 + 1) x
    · rw [hf_succ (n + 1), hf_succ (n + 1), Nat.add_sub_cancel, ih n (by omega), ih (n + 1) (by omega)]; /-> ⊢ (-x * ((-1) ^ (n + 1) * hf (n + 1) x) - hs (n + 1) * ((-1) ^ n * hf n x)) / hs (n + 1 + 1) = (-1) ^ (n + 1 + 1) * ((x * hf (n + 1) x - hs (n + 1) * hf n x) / hs (n + 1 + 1)) -/ ring

end QD
end

/-! # Integrals in parabolic and polar coordinates, and integration by parts -/
noncomputable section
namespace QD
open Set

abbrev E := Fin 4 → ℝ
def rr (ε : ℝ) (z : E) : ℝ := √(z 2 ^ 2 + z 3 ^ 2 + ε)
lemma rr_nonneg (ε z) : 0 ≤ rr ε z := Real.sqrt_nonneg _
lemma rr_pos {z : E} (h : z 3 ≠ 0) : 0 < rr 0 z := Real.sqrt_pos.2 (by positivity)
lemma rr_sq (z : E) : rr 0 z ^ 2 = z 2 ^ 2 + z 3 ^ 2 := by rw [rr, Real.sq_sqrt (by positivity), add_zero]
@[fun_prop] lemma rr_cont (ε) : Continuous (rr ε) := by unfold rr; /-> ⊢ Continuous fun z => √(z 2 ^ 2 + z 3 ^ 2 + ε) -/ fun_prop

lemma ae_ne {n : ℕ} (i : Fin n) : ∀ᵐ z : Fin n → ℝ, z i ≠ 0 := Measure.ae_eval_ne (fun _ => volume) i 0

lemma int_split (f g : ℝ → ℝ) (F : ℝ × ℝ → ℝ) :
    ∫ z : E, f (z 0) * (g (z 1) * F (z 2, z 3)) = (∫ x, f x) * ((∫ x, g x) * ∫ p, F p) := by
  have h : ∀ (n : ℕ) (f : ℝ → ℝ) (G : (Fin n → ℝ) → ℝ),
      ∫ z : Fin (n + 1) → ℝ, f (z 0) * G (fun i => z i.succ) = (∫ x, f x) * ∫ y, G y := by
    intro n f G
    --> n : ℕ;  G : (Fin n → ℝ) → ℝ
    rw [← integral_prod_mul]
    --> ⊢ … = ∫ (z : ℝ × (Fin n → ℝ)), f z.1 * G z.2 ∂volume.prod volume
    exact (volume_preserving_piFinSuccAbove (fun _ : Fin (n + 1) => ℝ) 0).integral_comp' (fun p => f p.1 * G p.2)
  rw [← (volume_preserving_finTwoArrow ℝ).integral_comp' F, ← h, ← h]; /-> ⊢ … = ∫ (z : Fin (2 + 1 + 1) → ℝ), f (z 0) * (g ((fun i => z i.succ) 0) * F (MeasurableEquiv.finTwoArrow fun i => (fun i => z i.succ) i.succ)) -/ rfl

lemma int_parabolic (f g : ℝ → ℝ) {s : ℝ} (hs : 0 < s) :
    ∫ p : ℝ × ℝ, f (s * (√(p.1 ^ 2 + p.2 ^ 2) + p.1)) * g (s * (√(p.1 ^ 2 + p.2 ^ 2) - p.1)) / √(p.1 ^ 2 + p.2 ^ 2)
      = (∫ u, f (u ^ 2)) * (∫ u, g (u ^ 2)) / s := by
  let T : ℝ × ℝ → ℝ × ℝ := fun p => ((2 * s)⁻¹ * (p.1 * p.1 - p.2 * p.2), s⁻¹ * (p.1 * p.2))
  let D : ℝ × ℝ → ℝ × ℝ →L[ℝ] ℝ × ℝ := fun p => (Matrix.toLin (.finTwoProd ℝ) (.finTwoProd ℝ)
    !![p.1 / s, -p.2 / s; p.2 / s, p.1 / s]).toContinuousLinearMap
  have hD : ∀ p, HasFDerivAt T (D p) p := fun p => by
    --> p : ℝ × ℝ  ⊢ HasFDerivAt T (D p) p
    have h1 := hasFDerivAt_fst (𝕜 := ℝ) (p := p)
    --> h1 : HasFDerivAt Prod.fst (ContinuousLinearMap.fst ℝ ℝ ℝ) p
    have h2 := hasFDerivAt_snd (𝕜 := ℝ) (p := p)
    --> h2 : HasFDerivAt Prod.snd (ContinuousLinearMap.snd ℝ ℝ ℝ) p
    refine ((((h1.mul h1).sub (h2.mul h2)).const_mul (2 * s)⁻¹).prodMk ((h1.mul h2).const_mul s⁻¹)).congr_fderiv ?_
    --> ⊢ ((2 * s)⁻¹ • (p.1 • ContinuousLinearMap.fst ℝ ℝ ℝ + p.1 • ContinuousLinearMap.fst ℝ ℝ ℝ - (p.2 • ContinuousLinearMap.snd ℝ ℝ ℝ + p.2 • ContinuousLinearMap.snd ℝ ℝ ℝ))).prod (s⁻¹ • (p.1 • ContinuousLinearMap.snd ℝ ℝ ℝ + p.2 • ContinuousLinearMap.fst ℝ ℝ ℝ)) = D p
    simp only [D, Matrix.toLin_finTwoProd_toContinuousLinearMap]
    --> ⊢ … = ((p.1 / s) • ContinuousLinearMap.fst ℝ ℝ ℝ + (-p.2 / s) • ContinuousLinearMap.snd ℝ ℝ ℝ).prod ((p.2 / s) • ContinuousLinearMap.fst ℝ ℝ ℝ + (p.1 / s) • ContinuousLinearMap.snd ℝ ℝ ℝ)
    ext <;> simp <;> ring
  have det : ∀ p, (D p).det = (p.1 ^ 2 + p.2 ^ 2) / s ^ 2 := fun p => by
    --> p : ℝ × ℝ  ⊢ (D p).det = (p.1 ^ 2 + p.2 ^ 2) / s ^ 2
    simp only [D, LinearMap.det_toContinuousLinearMap, LinearMap.det_toLin, Matrix.det_fin_two_of]; /-> ⊢ p.1 / s * (p.1 / s) - -p.2 / s * (p.2 / s) = (p.1 ^ 2 + p.2 ^ 2) / s ^ 2 -/ ring
  have hr : ∀ p, √((T p).1 ^ 2 + (T p).2 ^ 2) = (p.1 ^ 2 + p.2 ^ 2) / (2 * s) := fun p => by
    --> p : ℝ × ℝ  ⊢ √((T p).1 ^ 2 + (T p).2 ^ 2) = (p.1 ^ 2 + p.2 ^ 2) / (2 * s)
    rw [← Real.sqrt_sq (by positivity : 0 ≤ (p.1 ^ 2 + p.2 ^ 2) / (2 * s))]; congr 1; simp only [T]; /-> ⊢ ((2 * s)⁻¹ * (p.1 * p.1 - p.2 * p.2)) ^ 2 + (s⁻¹ * (p.1 * p.2)) ^ 2 = ((p.1 ^ 2 + p.2 ^ 2) / (2 * s)) ^ 2 -/ ring
  have h1 : ∀ p, s * (√((T p).1 ^ 2 + (T p).2 ^ 2) + (T p).1) = p.1 ^ 2 := fun p => by
    --> p : ℝ × ℝ  ⊢ s * (√((T p).1 ^ 2 + (T p).2 ^ 2) + (T p).1) = p.1 ^ 2
    rw [hr]; simp only [T]; field_simp; /-> ⊢ p.1 ^ 2 + p.2 ^ 2 + (p.1 ^ 2 - p.2 ^ 2) = p.1 ^ 2 * 2 -/ ring
  have h2 : ∀ p, s * (√((T p).1 ^ 2 + (T p).2 ^ 2) - (T p).1) = p.2 ^ 2 := fun p => by
    --> p : ℝ × ℝ  ⊢ s * (√((T p).1 ^ 2 + (T p).2 ^ 2) - (T p).1) = p.2 ^ 2
    rw [hr]; simp only [T]; field_simp; /-> ⊢ p.1 ^ 2 + p.2 ^ 2 - (p.1 ^ 2 - p.2 ^ 2) = p.2 ^ 2 * 2 -/ ring
  have hm : MeasurableSet (Ioi (0 : ℝ) ×ˢ (univ : Set ℝ)) := measurableSet_Ioi.prod .univ
  have inj : InjOn T (Ioi 0 ×ˢ univ) := by
    rintro p ⟨hp : 0 < p.1, -⟩ q ⟨hq : 0 < q.1, -⟩ h
    --> p : ℝ × ℝ;  hp : 0 < p.1;  q : ℝ × ℝ;  hq : 0 < q.1;  h : T p = T q  ⊢ p = q
    have e1 : p.1 = q.1 := (sq_eq_sq₀ hp.le hq.le).1 (by rw [← h1 p, ← h1 q, h])
    have e2 := congrArg Prod.snd h
    --> e2 : (T p).2 = (T q).2
    simp only [T, e1] at e2
    --> e2 : s⁻¹ * (q.1 * p.2) = s⁻¹ * (q.1 * q.2)
    field_simp at e2
    --> e2 : p.2 = q.2
    exact Prod.ext e1 e2
  have sur : ∀ᵐ p : ℝ × ℝ, p ∈ T '' (Ioi 0 ×ˢ univ) := by
    have : ∀ᵐ p : ℝ × ℝ, p.2 ≠ 0 := (Measure.quasiMeasurePreserving_snd (μ := volume) (ν := volume)).ae (Measure.ae_ne volume 0)
    filter_upwards [this]
    --> ⊢ ∀ (a : ℝ × ℝ), a.2 ≠ 0 → a ∈ T '' Ioi 0 ×ˢ univ
    rintro ⟨x, y⟩ (hy : y ≠ 0)
    --> x y : ℝ;  hy : y ≠ 0  ⊢ (x, y) ∈ T '' Ioi 0 ×ˢ univ
    have r2 := Real.sq_sqrt (by positivity : 0 ≤ x ^ 2 + y ^ 2)
    --> r2 : √(x ^ 2 + y ^ 2) ^ 2 = x ^ 2 + y ^ 2
    have r0 := Real.sqrt_nonneg (x ^ 2 + y ^ 2)
    --> r0 : 0 ≤ √(x ^ 2 + y ^ 2)
    generalize √(x ^ 2 + y ^ 2) = r at *
    --> r : ℝ;  r2 : r ^ 2 = x ^ 2 + y ^ 2;  r0 : 0 ≤ r
    have y2 : 0 < y ^ 2 := by positivity
    have h3 : 0 < s * (r + x) := mul_pos hs (by nlinarith)
    have u2 := Real.sq_sqrt h3.le
    --> u2 : √(s * (r + x)) ^ 2 = s * (r + x)
    have u0 := Real.sqrt_pos.2 h3
    --> u0 : 0 < √(s * (r + x))
    generalize √(s * (r + x)) = u at *
    --> u : ℝ;  u2 : u ^ 2 = s * (r + x);  u0 : 0 < u
    refine ⟨(u, s * y / u), ⟨u0, trivial⟩, Prod.ext ?_ ?_⟩ <;> simp only [T] <;> field_simp
    --> ⊢ u ^ 4 - s ^ 2 * y ^ 2 = 2 * s * u ^ 2 * x
    rw [show u ^ 4 = (u ^ 2) ^ 2 by ring, u2]; /-> ⊢ (s * (r + x)) ^ 2 - s ^ 2 * y ^ 2 = 2 * s * (s * (r + x)) * x -/ linear_combination s ^ 2 * r2
  rw [← setIntegral_eq_integral_of_ae_compl_eq_zero (sur.mono fun p h h' => (h' h).elim),
    integral_image_eq_integral_abs_det_fderiv_smul volume hm (fun p _ => (hD p).hasFDerivWithinAt) inj,
    setIntegral_congr_fun hm (g := fun p => 2 / s * (f (p.1 ^ 2) * g (p.2 ^ 2)))]
  --> ⊢ ∫ (x : ℝ × ℝ) in Ioi 0 ×ˢ univ, 2 / s * (f (x.1 ^ 2) * g (x.2 ^ 2)) ∂volume = …
  · have := integral_comp_abs (f := fun u => f (u ^ 2))
    --> this : ∫ (x : ℝ), f (|x| ^ 2) = 2 * ∫ (x : ℝ) in Ioi 0, f (x ^ 2)
    simp only [sq_abs] at this
    --> this : ∫ (x : ℝ), f (x ^ 2) = 2 * ∫ (x : ℝ) in Ioi 0, f (x ^ 2)
    rw [integral_const_mul, Measure.volume_eq_prod, setIntegral_prod_mul (fun u => f (u ^ 2)) (fun u => g (u ^ 2)), this,
      Measure.restrict_univ]
    --> ⊢ 2 / s * ((∫ (x : ℝ) in Ioi 0, f (x ^ 2) ∂volume) * ∫ (y : ℝ), g (y ^ 2) ∂volume) = ((2 * ∫ (x : ℝ) in Ioi 0, f (x ^ 2)) * ∫ (u : ℝ), g (u ^ 2)) / s
    ring
  --> ⊢ EqOn (fun x => |(D x).det| • (f (s * (√((T x).1 ^ 2 + (T x).2 ^ 2) + (T x).1)) * g (s * (√((T x).1 ^ 2 + (T x).2 ^ 2) - (T x).1)) / √((T x).1 ^ 2 + (T x).2 ^ 2))) (fun p => 2 / s * (f (p.1 ^ 2) * g (p.2 ^ 2))) (Ioi 0 ×ˢ univ)
  · rintro p ⟨hp : 0 < p.1, -⟩
    --> p : ℝ × ℝ;  hp : 0 < p.1
    --> ⊢ (fun x => |(D x).det| • (f (s * (√((T x).1 ^ 2 + (T x).2 ^ 2) + (T x).1)) * g (s * (√((T x).1 ^ 2 + (T x).2 ^ 2) - (T x).1)) / √((T x).1 ^ 2 + (T x).2 ^ 2))) p = (fun p => 2 / s * (f (p.1 ^ 2) * g (p.2 ^ 2))) p
    simp only [h1, h2, det, smul_eq_mul]
    --> ⊢ |(p.1 ^ 2 + p.2 ^ 2) / s ^ 2| * (f (p.1 ^ 2) * g (p.2 ^ 2) / √((T p).1 ^ 2 + (T p).2 ^ 2)) = 2 / s * (f (p.1 ^ 2) * g (p.2 ^ 2))
    rw [hr, abs_of_nonneg (by positivity)]; /-> ⊢ (p.1 ^ 2 + p.2 ^ 2) / s ^ 2 * (f (p.1 ^ 2) * g (p.2 ^ 2) / ((p.1 ^ 2 + p.2 ^ 2) / (2 * s))) = 2 / s * (f (p.1 ^ 2) * g (p.2 ^ 2)) -/ field_simp

lemma int_four (A B f g : ℝ → ℝ) {s : ℝ} (hs : 0 < s) :
    ∫ z : E, A (z 0) * B (z 1) * f (s * (rr 0 z + z 2)) * g (s * (rr 0 z - z 2)) / rr 0 z
      = (∫ x, A x) * (∫ x, B x) * (∫ u, f (u ^ 2)) * (∫ u, g (u ^ 2)) / s := by
  have := int_split A B fun p => f (s * (√(p.1 ^ 2 + p.2 ^ 2) + p.1)) * g (s * (√(p.1 ^ 2 + p.2 ^ 2) - p.1)) / √(p.1 ^ 2 + p.2 ^ 2)
  --> this : ∫ (z : E), A (z 0) * (B (z 1) * (f (s * (√((z 2, z 3).1 ^ 2 + (z 2, z 3).2 ^ 2) + (z 2, z 3).1)) * g (s * (√((z 2, z 3).1 ^ 2 + (z 2, z 3).2 ^ 2) - (z 2, z 3).1)) / √((z 2, z 3).1 ^ 2 + (z 2, z 3).2 ^ 2))) = (∫ (x : ℝ), A x) * ((∫ (x : ℝ), B x) * ∫ (p : ℝ × ℝ), f (s * (√(p.1 ^ 2 + p.2 ^ 2) + p.1)) * g (s * (√(p.1 ^ 2 + p.2 ^ 2) - p.1)) / √(p.1 ^ 2 + p.2 ^ 2))
  rw [int_parabolic f g hs] at this
  --> this : … = (∫ (x : ℝ), A x) * ((∫ (x : ℝ), B x) * (((∫ (u : ℝ), f (u ^ 2)) * ∫ (u : ℝ), g (u ^ 2)) / s))
  refine Eq.trans ?_ (this.trans (by ring))
  --> ⊢ … = ∫ (z : E), A (z 0) * (B (z 1) * (f (s * (√((z 2, z 3).1 ^ 2 + (z 2, z 3).2 ^ 2) + (z 2, z 3).1)) * g (s * (√((z 2, z 3).1 ^ 2 + (z 2, z 3).2 ^ 2) - (z 2, z 3).1)) / √((z 2, z 3).1 ^ 2 + (z 2, z 3).2 ^ 2)))
  congr 1; ext z; simp only [rr, add_zero]; /-> z : E  ⊢ A (z 0) * B (z 1) * f (s * (√(z 2 ^ 2 + z 3 ^ 2) + z 2)) * g (s * (√(z 2 ^ 2 + z 3 ^ 2) - z 2)) / √(z 2 ^ 2 + z 3 ^ 2) = A (z 0) * (B (z 1) * (f (s * (√(z 2 ^ 2 + z 3 ^ 2) + z 2)) * g (s * (√(z 2 ^ 2 + z 3 ^ 2) - z 2)) / √(z 2 ^ 2 + z 3 ^ 2))) -/ ring

lemma rr_le {ε : ℝ} (h : ε ≤ 1) (z : E) : rr ε z ≤ 2 * ‖z‖ + 1 := by
  have h2 : |z 2| ≤ ‖z‖ := norm_le_pi_norm z 2
  have h3 : |z 3| ≤ ‖z‖ := norm_le_pi_norm z 3
  refine Real.sqrt_le_iff.2 ⟨by positivity, ?_⟩
  --> ⊢ z 2 ^ 2 + z 3 ^ 2 + ε ≤ (2 * ‖z‖ + 1) ^ 2
  nlinarith [sq_abs (z 2), sq_abs (z 3), abs_nonneg (z 2), abs_nonneg (z 3)]

lemma le_rr {ε : ℝ} (h : 0 ≤ ε) (z : E) : |z 2| ≤ rr ε z ∧ |z 3| ≤ rr ε z :=
  ⟨Real.abs_le_sqrt (by nlinarith [sq_nonneg (z 3)]), Real.abs_le_sqrt (by nlinarith [sq_nonneg (z 2)])⟩

lemma dom_integrable : Integrable fun z : E => Real.exp (-10 * ‖z‖) / rr 0 z := by
  have h := int_four (fun x => (1 + x ^ 2)⁻¹) (fun x => (1 + x ^ 2)⁻¹) (fun x => (1 + x)⁻¹) (fun x => (1 + x)⁻¹) one_pos
  --> h : ∫ (z : E), (1 + z 0 ^ 2)⁻¹ * (1 + z 1 ^ 2)⁻¹ * (1 + 1 * (rr 0 z + z 2))⁻¹ * (1 + 1 * (rr 0 z - z 2))⁻¹ / rr 0 z = ((((∫ (x : ℝ), (1 + x ^ 2)⁻¹) * ∫ (x : ℝ), (1 + x ^ 2)⁻¹) * ∫ (u : ℝ), (1 + u ^ 2)⁻¹) * ∫ (u : ℝ), (1 + u ^ 2)⁻¹) / 1
  simp only [integral_univ_inv_one_add_sq] at h
  --> h : … = Real.pi * Real.pi * Real.pi * Real.pi / 1
  have h1 := Integrable.of_integral_ne_zero (h.trans_ne (by positivity))
  --> h1 : Integrable (fun a => (1 + a 0 ^ 2)⁻¹ * (1 + a 1 ^ 2)⁻¹ * (1 + 1 * (rr 0 a + a 2))⁻¹ * (1 + 1 * (rr 0 a - a 2))⁻¹ / rr 0 a) volume
  refine (h1.const_mul 4).mono' (Measurable.aestronglyMeasurable (by fun_prop)) (ae_of_all _ fun z => ?_)
  --> z : E
  --> ⊢ ‖Real.exp (-10 * ‖z‖) / rr 0 z‖ ≤ 4 * ((1 + z 0 ^ 2)⁻¹ * (1 + z 1 ^ 2)⁻¹ * (1 + 1 * (rr 0 z + z 2))⁻¹ * (1 + 1 * (rr 0 z - z 2))⁻¹ / rr 0 z)
  have r0 := rr_nonneg 0 z
  --> r0 : 0 ≤ rr 0 z
  rw [Real.norm_of_nonneg (by positivity), ← mul_div_assoc]
  --> ⊢ Real.exp (-10 * ‖z‖) / rr 0 z ≤ 4 * (… * (1 + 1 * (rr 0 z - z 2))⁻¹) / rr 0 z
  gcongr
  --> ⊢ Real.exp (-10 * ‖z‖) ≤ …
  have a : ∀ i, (Real.exp ‖z‖ ^ 2)⁻¹ ≤ (1 + z i ^ 2)⁻¹ := fun i => by
    --> i : Fin 4  ⊢ (Real.exp ‖z‖ ^ 2)⁻¹ ≤ (1 + z i ^ 2)⁻¹
    have h2 : |z i| ≤ ‖z‖ := norm_le_pi_norm z i
    refine inv_anti₀ (by positivity) ?_
    --> ⊢ 1 + z i ^ 2 ≤ Real.exp ‖z‖ ^ 2
    nlinarith [Real.add_one_le_exp ‖z‖, sq_abs (z i), abs_nonneg (z i)]
  have h2 := abs_le.1 (show |z 2| ≤ ‖z‖ from norm_le_pi_norm z 2)
  --> h2 : -‖z‖ ≤ z 2 ∧ z 2 ≤ ‖z‖
  have h3 := abs_le.1 (le_rr le_rfl z).1
  --> h3 : -rr 0 z ≤ z 2 ∧ z 2 ≤ rr 0 z
  have h4 := rr_le zero_le_one z
  --> h4 : rr 0 z ≤ 2 * ‖z‖ + 1
  have h5 := Real.add_one_le_exp ((3 : ℕ) * ‖z‖)
  --> h5 : ↑3 * ‖z‖ + 1 ≤ Real.exp (↑3 * ‖z‖)
  rw [Real.exp_nat_mul] at h5; push_cast at h5
  --> h5 : 3 * ‖z‖ + 1 ≤ Real.exp ‖z‖ ^ 3
  have p1 : 0 < 1 + 1 * (rr 0 z + z 2) := by linarith
  have p2 : 0 < 1 + 1 * (rr 0 z - z 2) := by linarith
  have b : (2 * Real.exp ‖z‖ ^ 3)⁻¹ ≤ (1 + 1 * (rr 0 z + z 2))⁻¹ := inv_anti₀ p1 (by linarith)
  have c : (2 * Real.exp ‖z‖ ^ 3)⁻¹ ≤ (1 + 1 * (rr 0 z - z 2))⁻¹ := inv_anti₀ p2 (by linarith)
  calc _ = 4 * ((Real.exp ‖z‖ ^ 2)⁻¹ * (Real.exp ‖z‖ ^ 2)⁻¹ * (2 * Real.exp ‖z‖ ^ 3)⁻¹ * (2 * Real.exp ‖z‖ ^ 3)⁻¹) := by
        rw [show -10 * ‖z‖ = -((10 : ℕ) * ‖z‖) by simp, Real.exp_neg, Real.exp_nat_mul]; /-> ⊢ (Real.exp ‖z‖ ^ 10)⁻¹ = … -/ ring
    _ ≤ _ := by gcongr 4 * (?_ * ?_ * ?_ * ?_); /-> ⊢ (Real.exp ‖z‖ ^ 2)⁻¹ ≤ (1 + z 0 ^ 2)⁻¹ -/ exacts [a 0, a 1]

/-- The derivative of `f` at `z` along the `i`-th axis is `g`. -/
def LD (i : Fin 4) (z : E) (f : E → ℝ) (g : ℝ) : Prop := HasDerivAt (fun t : ℝ => f (z + t • Pi.single i 1)) g 0

section
variable {i : Fin 4} {z : E} {f h : E → ℝ} {a b : ℝ}
lemma LD.add (hf : LD i z f a) (hh : LD i z h b) : LD i z (fun z => f z + h z) (a + b) := HasDerivAt.fun_add hf hh
lemma LD.sub (hf : LD i z f a) (hh : LD i z h b) : LD i z (fun z => f z - h z) (a - b) := HasDerivAt.fun_sub hf hh
lemma LD.mul (hf : LD i z f a) (hh : LD i z h b) : LD i z (fun z => f z * h z) (a * h z + f z * b) :=
  (HasDerivAt.fun_mul hf hh).congr_deriv (by simp)
lemma LD.const (c : ℝ) : LD i z (fun _ => c) 0 := hasDerivAt_const _ _
lemma LD.smul (c : ℝ) (hf : LD i z f a) : LD i z (fun z => c * f z) (c * a) := HasDerivAt.const_mul c hf
lemma LD.comp {F : ℝ → ℝ} (hf : LD i z f a) (hF : HasDerivAt F b (f z)) : LD i z (fun z => F (f z)) (b * a) :=
  HasDerivAt.comp_of_eq 0 hF hf (by simp)
lemma LD.eq (hf : LD i z f a) (h : a = b) : LD i z f b := h ▸ hf
def kd (i j : Fin 4) : ℝ := if j = i then 1 else 0
lemma LD.coord (j : Fin 4) : LD i z (fun z => z j) (kd i j) := by
  have := ((hasDerivAt_id' (0 : ℝ)).mul_const (kd i j)).const_add (z j)
  --> this : HasDerivAt (fun x => z j + x * kd i j) (1 * kd i j) 0
  simpa only [LD, Pi.add_apply, Pi.smul_apply, Pi.single_apply, smul_eq_mul, kd, one_mul] using this
def nn (i : Fin 4) (ε : ℝ) (z : E) : ℝ := (kd i 2 * z 2 + kd i 3 * z 3) / rr ε z
lemma LD.rho {ε : ℝ} (h : 0 < rr ε z) : LD i z (rr ε) (nn i ε z) := by
  have := ((((LD.coord (i := i) (z := z) 2).comp (hasDerivAt_pow 2 _)).add ((LD.coord 3).comp (hasDerivAt_pow 2 _))).add
    (LD.const ε)).comp (Real.hasDerivAt_sqrt (Real.sqrt_pos.1 h).ne')
  --> this : LD i z (fun z => √(z 2 ^ 2 + z 3 ^ 2 + ε)) (1 / (2 * √(z 2 ^ 2 + z 3 ^ 2 + ε)) * (↑2 * z 2 ^ (2 - 1) * kd i 2 + ↑2 * z 3 ^ (2 - 1) * kd i 3 + 0))
  refine this.eq ?_
  --> ⊢ 1 / (2 * √(z 2 ^ 2 + z 3 ^ 2 + ε)) * (↑2 * z 2 ^ (2 - 1) * kd i 2 + ↑2 * z 3 ^ (2 - 1) * kd i 3 + 0) = nn i ε z
  simp only [nn, rr]; push_cast; /-> ⊢ 1 / (2 * √(z 2 ^ 2 + z 3 ^ 2 + ε)) * (2 * z 2 ^ 1 * kd i 2 + 2 * z 3 ^ 1 * kd i 3 + 0) = (kd i 2 * z 2 + kd i 3 * z 3) / √(z 2 ^ 2 + z 3 ^ 2 + ε) -/ ring
def pd (i : Fin 4) (f : E → ℝ) (z : E) : ℝ := fderiv ℝ f z (Pi.single i 1)
lemma LD.of_smooth (hf : ContDiff ℝ (⊤ : ℕ∞) f) : LD i z f (pd i f z) :=
  ((hf.differentiable (by simp)) z).hasFDerivAt.hasLineDerivAt _
end

lemma int_deriv_zero (i : Fin 4) {f g : E → ℝ} (h : ∀ z, 0 < rr 0 z → LD i z f (g z)) (hf : Integrable f)
    (hg : Integrable g) : ∫ z, g z = 0 := by
  have m := (volume_preserving_piFinSuccAbove (fun _ : Fin 4 => ℝ) i).symm
  --> m : MeasurePreserving (⇑(MeasurableEquiv.piFinSuccAbove (fun x => ℝ) i).symm) volume volume
  have hf' : Integrable (fun p : ℝ × (Fin 3 → ℝ) => f (i.insertNth p.1 p.2)) (volume.prod volume) :=
    (m.integrable_comp_emb (MeasurableEquiv.measurableEmbedding _)).2 hf
  have hg' : Integrable (fun p : ℝ × (Fin 3 → ℝ) => g (i.insertNth p.1 p.2)) (volume.prod volume) :=
    (m.integrable_comp_emb (MeasurableEquiv.measurableEmbedding _)).2 hg
  refine ((m.integral_comp' g).symm.trans (integral_prod_symm _ hg')).trans (integral_eq_zero_of_ae ?_)
  --> ⊢ (fun y => ∫ (x : ℝ), g ((MeasurableEquiv.piFinSuccAbove (fun x => ℝ) i).symm (x, y))) =ᵐ[volume] 0
  filter_upwards [hf'.prod_left_ae, hg'.prod_left_ae, ae_ne 2] with y h1 h2 h3
  --> y : Fin 3 → ℝ;  h1 : Integrable (fun x => f (i.insertNth x y)) volume
  --> h2 : Integrable (fun x => g (i.insertNth x y)) volume;  h3 : y 2 ≠ 0
  --> ⊢ ∫ (x : ℝ), g ((MeasurableEquiv.piFinSuccAbove (fun x => ℝ) i).symm (x, y)) = 0 y
  refine integral_eq_zero_of_hasDerivAt_of_integrable (fun x => ?_) h2 h1
  --> x : ℝ
  --> ⊢ HasDerivAt (fun x => f (i.insertNth x y)) (g ((MeasurableEquiv.piFinSuccAbove (fun x => ℝ) i).symm (x, y))) x
  have h4 : 0 < rr 0 (i.insertNth x y) := by
    have h5 : (i.insertNth x y : E) (i.succAbove 2) ≠ 0 := by simpa using h3
    generalize (i.insertNth x y : E) = z at *
    --> z : Fin (3 + 1) → ℝ;  h5 : z (i.succAbove 2) ≠ 0  ⊢ 0 < rr 0 z
    have : i.succAbove 2 = 2 ∨ i.succAbove 2 = 3 := by fin_cases i <;> decide
    rcases this with e | e <;> rw [e] at h5 <;> exact Real.sqrt_pos.2 (by positivity)
  have h5 := HasDerivAt.comp_sub_const x x (by rw [sub_self]; /-> ⊢ HasDerivAt ?m.802 ?m.803 0 -/ exact h _ h4)
  --> h5 : HasDerivAt (fun x_1 => f (i.insertNth x y + (x_1 - x) • Pi.single i 1)) (g (i.insertNth x y)) x
  refine h5.congr_of_eventuallyEq (.of_forall fun t => congrArg f (funext fun j => ?_))
  --> t : ℝ;  j : Fin (3 + 1)  ⊢ i.insertNth t y j = (i.insertNth x y + (t - x) • Pi.single i 1) j
  induction j using i.succAboveCases <;> simp

/-- The half-line Gaussian moments. -/
def gm (k : ℕ) : ℝ := ∫ x in Ioi (0 : ℝ), x ^ k * Real.exp (-x ^ 2)

lemma gm_eq (k : ℕ) : gm k = Real.Gamma ((k + 1) / 2) / 2 := by
  have := integral_rpow_mul_exp_neg_rpow (p := 2) (q := k) (by norm_num) (by linarith [k.cast_nonneg (α := ℝ)])
  --> this : ∫ (x : ℝ) in Ioi 0, x ^ ↑k * Real.exp (-x ^ 2) = 1 / 2 * Real.Gamma ((↑k + 1) / 2)
  simp only [Real.rpow_natCast, Real.rpow_two] at this
  --> this : ∫ (x : ℝ) in Ioi 0, x ^ k * Real.exp (-x ^ 2) = 1 / 2 * Real.Gamma ((↑k + 1) / 2)
  rw [gm, this]; /-> ⊢ 1 / 2 * Real.Gamma ((↑k + 1) / 2) = Real.Gamma ((↑k + 1) / 2) / 2 -/ ring
lemma gm_pos (k : ℕ) : 0 < gm k := by rw [gm_eq]; /-> ⊢ 0 < Real.Gamma ((↑k + 1) / 2) / 2 -/ positivity
lemma gm_zero : gm 0 = √Real.pi / 2 := by rw [gm_eq, ← Real.Gamma_one_half_eq]; /-> ⊢ Real.Gamma ((↑0 + 1) / 2) / 2 = Real.Gamma (1 / 2) / 2 -/ simp
lemma gm_one : gm 1 = 1 / 2 := by rw [gm_eq]; /-> ⊢ Real.Gamma ((↑1 + 1) / 2) / 2 = 1 / 2 -/ norm_num
lemma gm_step (k : ℕ) : gm (k + 2) = (k + 1) / 2 * gm k := by
  rw [gm_eq, gm_eq, show (((k + 2 : ℕ) : ℝ) + 1) / 2 = (k + 1) / 2 + 1 by push_cast; ring, Real.Gamma_add_one (by positivity)]; ring

lemma int_moment (k : ℕ) : ∫ x : ℝ, x ^ k * Real.exp (-x ^ 2) = if k % 2 = 0 then 2 * gm k else 0 := by
  split_ifs with h
  --> h : k % 2 = 0  ⊢ ∫ (x : ℝ), x ^ k * Real.exp (-x ^ 2) = 2 * gm k
  · rw [gm, ← integral_comp_abs]; /-> ⊢ ∫ (x : ℝ), x ^ k * Real.exp (-x ^ 2) = ∫ (x : ℝ), |x| ^ k * Real.exp (-|x| ^ 2) -/ simp only [sq_abs, (Nat.even_iff.2 h).pow_abs]
  --> h : ¬k % 2 = 0  ⊢ ∫ (x : ℝ), x ^ k * Real.exp (-x ^ 2) = 0
  · have h1 := integral_neg_eq_self (fun x : ℝ => x ^ k * Real.exp (-x ^ 2)) volume
    --> h1 : ∫ (x : ℝ), (-x) ^ k * Real.exp (-(-x) ^ 2) = ∫ (x : ℝ), x ^ k * Real.exp (-x ^ 2)
    simp only [(Nat.odd_iff.2 (by omega : k % 2 = 1)).neg_pow, neg_sq, neg_mul, integral_neg] at h1
    --> h1 : -∫ (a : ℝ), a ^ k * Real.exp (-a ^ 2) = ∫ (x : ℝ), x ^ k * Real.exp (-x ^ 2)
    linarith

def mom (i j : ℕ) : ℝ := if i % 2 = 0 ∧ j % 2 = 0 then 4 * gm i * gm j * gm (i + j + 2) / gm (i + j + 1) else 0

lemma int_mom (i j : ℕ) :
    ∫ p : ℝ × ℝ, √(p.1 ^ 2 + p.2 ^ 2) * ((p.1 ^ i * Real.exp (-p.1 ^ 2)) * (p.2 ^ j * Real.exp (-p.2 ^ 2))) = mom i j := by
  have key : ∀ k : ℕ, ∫ p : ℝ × ℝ, √(p.1 ^ 2 + p.2 ^ 2) ^ k * ((p.1 ^ i * Real.exp (-p.1 ^ 2)) * (p.2 ^ j * Real.exp (-p.2 ^ 2)))
      = gm (i + j + (k + 1)) * ∫ θ in Ioo (-Real.pi) Real.pi, Real.cos θ ^ i * Real.sin θ ^ j := fun k => by
    --> k : ℕ
    --> ⊢ ∫ (p : ℝ × ℝ), √(p.1 ^ 2 + p.2 ^ 2) ^ k * … = gm (i + j + (k + 1)) * ∫ (θ : ℝ) in Ioo (-Real.pi) Real.pi, Real.cos θ ^ i * Real.sin θ ^ j
    rw [← integral_comp_polarCoord_symm, gm, ← setIntegral_prod_mul]
    --> ⊢ ∫ (p : ℝ × ℝ) in polarCoord.target, p.1 • (√((↑polarCoord.symm p).1 ^ 2 + (↑polarCoord.symm p).2 ^ 2) ^ k * ((↑polarCoord.symm p).1 ^ i * Real.exp (-(↑polarCoord.symm p).1 ^ 2) * ((↑polarCoord.symm p).2 ^ j * Real.exp (-(↑polarCoord.symm p).2 ^ 2)))) = ∫ (z : ℝ × ℝ) in Ioi 0 ×ˢ Ioo (-Real.pi) Real.pi, z.1 ^ (i + j + (k + 1)) * Real.exp (-z.1 ^ 2) * (Real.cos z.2 ^ i * Real.sin z.2 ^ j) ∂volume.prod volume
    refine setIntegral_congr_fun polarCoord.open_target.measurableSet ?_
    --> ⊢ EqOn (fun p => …) (fun z => …) polarCoord.target
    rintro ⟨r, θ⟩ ⟨hr : 0 < r, -⟩
    --> r θ : ℝ;  hr : 0 < r  ⊢ … (r, θ) = … (r, θ)
    have h : (r * Real.cos θ) ^ 2 + (r * Real.sin θ) ^ 2 = r ^ 2 := by linear_combination r ^ 2 * Real.cos_sq_add_sin_sq θ
    simp only [polarCoord_symm_apply, h, Real.sqrt_sq hr.le, smul_eq_mul]
    --> ⊢ r * (r ^ k * ((r * Real.cos θ) ^ i * Real.exp (-(r * Real.cos θ) ^ 2) * ((r * Real.sin θ) ^ j * Real.exp (-(r * Real.sin θ) ^ 2)))) = r ^ (i + j + (k + 1)) * Real.exp (-r ^ 2) * (Real.cos θ ^ i * Real.sin θ ^ j)
    rw [← h, neg_add, Real.exp_add]; /-> ⊢ … = r ^ (i + j + (k + 1)) * (Real.exp (-(r * Real.cos θ) ^ 2) * Real.exp (-(r * Real.sin θ) ^ 2)) * (Real.cos θ ^ i * Real.sin θ ^ j) -/ ring
  have h0 := key 0
  --> h0 : ∫ (p : ℝ × ℝ), √(p.1 ^ 2 + p.2 ^ 2) ^ 0 * (p.1 ^ i * Real.exp (-p.1 ^ 2) * (p.2 ^ j * Real.exp (-p.2 ^ 2))) = gm (i + j + (0 + 1)) * ∫ (θ : ℝ) in Ioo (-Real.pi) Real.pi, Real.cos θ ^ i * Real.sin θ ^ j
  have h1 := key 1
  --> h1 : ∫ (p : ℝ × ℝ), √(p.1 ^ 2 + p.2 ^ 2) ^ 1 * (p.1 ^ i * Real.exp (-p.1 ^ 2) * (p.2 ^ j * Real.exp (-p.2 ^ 2))) = gm (i + j + (1 + 1)) * ∫ (θ : ℝ) in Ioo (-Real.pi) Real.pi, Real.cos θ ^ i * Real.sin θ ^ j
  simp only [pow_zero, one_mul, pow_one] at h0 h1
  --> h0 : ∫ (p : ℝ × ℝ), p.1 ^ i * Real.exp (-p.1 ^ 2) * (p.2 ^ j * Real.exp (-p.2 ^ 2)) = …
  --> h1 : ∫ (p : ℝ × ℝ), √(p.1 ^ 2 + p.2 ^ 2) * … = …
  rw [Measure.volume_eq_prod, integral_prod_mul (fun x : ℝ => x ^ i * Real.exp (-x ^ 2)) (fun x : ℝ => x ^ j * Real.exp (-x ^ 2)),
    int_moment, int_moment] at h0
  --> h0 : ((if i % 2 = 0 then 2 * gm i else 0) * if j % 2 = 0 then 2 * gm j else 0) = …
  rw [h1, ← mul_div_cancel_left₀ (∫ θ in Ioo (-Real.pi) Real.pi, Real.cos θ ^ i * Real.sin θ ^ j) (gm_pos (i + j + (0 + 1))).ne', ← h0, mom]
  --> ⊢ gm (i + j + (1 + 1)) * (((if i % 2 = 0 then 2 * gm i else 0) * if j % 2 = 0 then 2 * gm j else 0) / gm (i + j + (0 + 1))) = if i % 2 = 0 ∧ j % 2 = 0 then 4 * gm i * gm j * gm (i + j + 2) / gm (i + j + 1) else 0
  by_cases hi : i % 2 = 0 <;> by_cases hj : j % 2 = 0 <;> simp only [hi, hj, if_true, if_false, and_self, and_false, false_and] <;> ring

end QD
end

/-! # Functions with a cusp as limits of test functions, and Temple's inequality -/
noncomputable section
namespace QD
open Filter Topology

/-- A family of functions, in which `ε` rounds off the cusp, that grows at most like `exp (k ‖z‖)`. -/
structure Grow (k : ℝ) (f : ℝ → E → ℝ) : Prop where
  meas : ∀ ε, Measurable (f ε)
  cont : ∀ z : E, z 3 ≠ 0 → ContinuousAt (f · z) 0
  bd : ∃ C, 0 ≤ C ∧ ∀ ε, 0 ≤ ε → ε ≤ 1 → ∀ z, |f ε z| ≤ C * Real.exp (k * ‖z‖)
structure Mod (f : ℝ → E → ℝ) : Prop where out : ∃ k, Grow k f
structure Rap (f : ℝ → E → ℝ) : Prop where out : ∀ k, Grow k f
abbrev R0 (f : E → ℝ) : Prop := Rap fun _ z => f z

section
variable {f g : ℝ → E → ℝ} {k l : ℝ}
lemma Grow.mono (h : Grow k f) (hk : k ≤ l) : Grow l f := by
  obtain ⟨C, h0, hC⟩ := h.bd
  --> C : ℝ;  h0 : 0 ≤ C;  hC : ∀ (ε : ℝ), 0 ≤ ε → ε ≤ 1 → ∀ (z : E), |f ε z| ≤ C * Real.exp (k * ‖z‖)
  exact ⟨h.1, h.2, C, h0, fun ε a b z => (hC ε a b z).trans (by gcongr)⟩
lemma Grow.add (h : Grow k f) (h' : Grow k g) : Grow k fun ε z => f ε z + g ε z := by
  obtain ⟨C, h0, hC⟩ := h.bd
  --> C : ℝ;  h0 : 0 ≤ C;  hC : ∀ (ε : ℝ), 0 ≤ ε → ε ≤ 1 → ∀ (z : E), |f ε z| ≤ C * Real.exp (k * ‖z‖)
  obtain ⟨D, h1, hD⟩ := h'.bd
  --> D : ℝ;  h1 : 0 ≤ D;  hD : ∀ (ε : ℝ), 0 ≤ ε → ε ≤ 1 → ∀ (z : E), |g ε z| ≤ D * Real.exp (k * ‖z‖)
  exact ⟨fun ε => (h.1 ε).add (h'.1 ε), fun z hz => (h.2 z hz).add (h'.2 z hz), C + D, by positivity,
    fun ε a b z => (abs_add_le _ _).trans (by linarith [hC ε a b z, hD ε a b z])⟩
lemma Grow.mul (h : Grow k f) (h' : Grow l g) : Grow (k + l) fun ε z => f ε z * g ε z := by
  obtain ⟨C, h0, hC⟩ := h.bd
  --> C : ℝ;  h0 : 0 ≤ C;  hC : ∀ (ε : ℝ), 0 ≤ ε → ε ≤ 1 → ∀ (z : E), |f ε z| ≤ C * Real.exp (k * ‖z‖)
  obtain ⟨D, h1, hD⟩ := h'.bd
  --> D : ℝ;  h1 : 0 ≤ D;  hD : ∀ (ε : ℝ), 0 ≤ ε → ε ≤ 1 → ∀ (z : E), |g ε z| ≤ D * Real.exp (l * ‖z‖)
  refine ⟨fun ε => (h.1 ε).mul (h'.1 ε), fun z hz => (h.2 z hz).mul (h'.2 z hz), C * D, by positivity, fun ε a b z => ?_⟩
  --> ε : ℝ;  a : 0 ≤ ε;  b : ε ≤ 1;  z : E  ⊢ |f ε z * g ε z| ≤ C * D * Real.exp ((k + l) * ‖z‖)
  rw [abs_mul, add_mul, Real.exp_add, mul_mul_mul_comm]
  --> ⊢ |f ε z| * |g ε z| ≤ C * Real.exp (k * ‖z‖) * (D * Real.exp (l * ‖z‖))
  exact mul_le_mul (hC ε a b z) (hD ε a b z) (abs_nonneg _) (by positivity)
lemma Rap.mod (h : Rap f) : Mod f := ⟨0, h.1 0⟩
lemma Mod.const (c : ℝ) : Mod fun _ _ => c :=
  ⟨0, fun _ => measurable_const, fun _ _ => continuousAt_const, |c|, abs_nonneg _, by simp⟩
lemma Mod.eps : Mod fun ε _ => ε :=
  ⟨0, fun _ => measurable_const, fun _ _ => continuousAt_id, 1, zero_le_one, fun ε a b z => by simpa [abs_of_nonneg a]⟩
lemma Mod.coord (i : Fin 4) : Mod fun _ z => z i :=
  ⟨1, fun _ => by fun_prop, fun _ _ => continuousAt_const, 1, zero_le_one, fun ε a b z => by
    --> ⊢ |z i| ≤ 1 * Real.exp (1 * ‖z‖)
    have h2 : |z i| ≤ ‖z‖ := norm_le_pi_norm z i
    simp only [one_mul]; /-> ⊢ |z i| ≤ Real.exp ‖z‖ -/ linarith [Real.add_one_le_exp ‖z‖]⟩
lemma Mod.rho : Mod rr :=
  ⟨2, fun _ => by fun_prop, fun _ _ => by unfold rr; fun_prop, 1, zero_le_one, fun ε a b z => by
    --> ⊢ |rr ε z| ≤ 1 * Real.exp (2 * ‖z‖)
    rw [abs_of_nonneg (rr_nonneg _ _)]; /-> ⊢ rr ε z ≤ 1 * Real.exp (2 * ‖z‖) -/ linarith [Real.add_one_le_exp (2 * ‖z‖), rr_le b z]⟩
lemma Mod.dir (i : Fin 4) : Mod (nn i) := by
  refine ⟨0, fun _ => by unfold nn; fun_prop, fun z hz => continuousAt_const.div (by unfold rr; fun_prop) (rr_pos hz).ne',
    1, zero_le_one, fun ε a b z => ?_⟩
  --> ε : ℝ;  a : 0 ≤ ε;  b : ε ≤ 1;  z : E  ⊢ |nn i ε z| ≤ 1 * Real.exp (0 * ‖z‖)
  rw [nn, abs_div, abs_of_nonneg (rr_nonneg _ _)]
  --> ⊢ |kd i 2 * z 2 + kd i 3 * z 3| / rr ε z ≤ 1 * Real.exp (0 * ‖z‖)
  refine (div_le_one_of_le₀ ?_ (rr_nonneg _ _)).trans (by simp)
  --> ⊢ |kd i 2 * z 2 + kd i 3 * z 3| ≤ rr ε z
  fin_cases i <;> simp [kd, rr_nonneg, le_rr a z]
lemma Mod.add (h : Mod f) (h' : Mod g) : Mod fun ε z => f ε z + g ε z := by
  obtain ⟨k, h⟩ := h; obtain ⟨l, h'⟩ := h'
  --> k : ℝ;  h : Grow k f;  l : ℝ;  h' : Grow l g
  exact ⟨_, (h.mono (le_max_left k l)).add (h'.mono (le_max_right k l))⟩
lemma Mod.mul (h : Mod f) (h' : Mod g) : Mod fun ε z => f ε z * g ε z := by
  obtain ⟨k, h⟩ := h; obtain ⟨l, h'⟩ := h'; /-> k : ℝ;  h : Grow k f;  l : ℝ;  h' : Grow l g -/ exact ⟨_, h.mul h'⟩
lemma Mod.sub (h : Mod f) (h' : Mod g) : Mod fun ε z => f ε z - g ε z := by
  simpa [sub_eq_add_neg] using h.add ((Mod.const (-1)).mul h')
lemma Mod.div (h : Mod f) (c : ℝ) : Mod fun ε z => f ε z / c := h.mul (.const c⁻¹)
lemma Mod.pow (h : Mod f) (n : ℕ) : Mod fun ε z => f ε z ^ n := by
  induction n with
  --> ⊢ Mod fun ε z => f ε z ^ 0
  | zero => simpa using Mod.const 1
  --> ih : Mod fun ε z => f ε z ^ n  ⊢ Mod fun ε z => f ε z ^ (n + 1)
  | succ n ih => simpa only [pow_succ] using ih.mul h
lemma Rap.add (h : Rap f) (h' : Rap g) : Rap fun ε z => f ε z + g ε z := ⟨fun k => (h.1 k).add (h'.1 k)⟩
lemma Mod.rap (h : Mod f) (h' : Rap g) : Rap fun ε z => f ε z * g ε z := by
  obtain ⟨k, h⟩ := h; /-> k : ℝ;  h : Grow k f -/ exact ⟨fun l => (h.mul (h'.1 (l - k))).mono (by simp)⟩
lemma Rap.mul (h : Rap f) (h' : Rap g) : Rap fun ε z => f ε z * g ε z := h.mod.rap h'
lemma Rap.smul (h : Rap f) (c : ℝ) : Rap fun ε z => c * f ε z := (Mod.const c).rap h
lemma Rap.sub (h : Rap f) (h' : Rap g) : Rap fun ε z => f ε z - g ε z := by
  simpa [sub_eq_add_neg] using h.add (h'.smul (-1))
lemma Rap.zero : Rap fun _ _ => 0 :=
  ⟨fun _ => ⟨fun _ => measurable_const, fun _ _ => continuousAt_const, 0, le_rfl, by simp⟩⟩
lemma Rap.sum {f : Fin 4 → ℝ → E → ℝ} (h : ∀ i, Rap (f i)) : Rap fun ε z => ∑ i, f i ε z := by
  simpa only [Fin.sum_univ_four] using (((h 0).add (h 1)).add (h 2)).add (h 3)
lemma Rap.at0 (h : Rap f) : R0 (f 0) := ⟨fun k => by
  --> ⊢ Grow k fun x z => f 0 z
  obtain ⟨C, h0, hC⟩ := (h.1 k).bd
  --> C : ℝ;  h0 : 0 ≤ C;  hC : ∀ (ε : ℝ), 0 ≤ ε → ε ≤ 1 → ∀ (z : E), |f ε z| ≤ C * Real.exp (k * ‖z‖)
  exact ⟨fun _ => (h.1 k).1 0, fun _ _ => continuousAt_const, C, h0, fun _ _ _ => hC 0 le_rfl zero_le_one⟩⟩

lemma Rap.dom (h : Rap f) : ∃ D : E → ℝ, Integrable D ∧ ∀ ε, 0 ≤ ε → ε ≤ 1 → ∀ z, ‖f ε z / rr 0 z‖ ≤ D z := by
  obtain ⟨C, h0, hC⟩ := (h.1 (-10)).bd
  --> C : ℝ;  h0 : 0 ≤ C;  hC : ∀ (ε : ℝ), 0 ≤ ε → ε ≤ 1 → ∀ (z : E), |f ε z| ≤ C * Real.exp (-10 * ‖z‖)
  refine ⟨_, dom_integrable.const_mul C, fun ε a b z => ?_⟩
  --> ε : ℝ;  a : 0 ≤ ε;  b : ε ≤ 1;  z : E  ⊢ ‖f ε z / rr 0 z‖ ≤ C * (Real.exp (-10 * ‖z‖) / rr 0 z)
  rw [norm_div, Real.norm_of_nonneg (rr_nonneg _ _), ← mul_div_assoc]
  --> ⊢ ‖f ε z‖ / rr 0 z ≤ C * Real.exp (-10 * ‖z‖) / rr 0 z
  exact div_le_div_of_nonneg_right (hC ε a b z) (rr_nonneg _ _)
lemma Rap.int (h : Rap f) : Integrable fun z => f 0 z / rr 0 z := by
  obtain ⟨D, h1, h2⟩ := h.dom
  --> D : E → ℝ;  h1 : Integrable D volume
  --> h2 : ∀ (ε : ℝ), 0 ≤ ε → ε ≤ 1 → ∀ (z : E), ‖f ε z / rr 0 z‖ ≤ D z
  exact h1.mono' (((h.1 0).1 0).div (by fun_prop)).aestronglyMeasurable (ae_of_all _ (h2 0 le_rfl zero_le_one))
lemma Rap.int' (h : Rap f) : Integrable fun z => f 0 z := by
  refine (Mod.rho.rap h).int.congr ?_
  --> ⊢ (fun z => rr 0 z * f 0 z / rr 0 z) =ᵐ[volume] fun z => f 0 z
  filter_upwards [ae_ne 3] with z hz
  --> z : E;  hz : z 3 ≠ 0  ⊢ rr 0 z * f 0 z / rr 0 z = f 0 z
  exact mul_div_cancel_left₀ _ (rr_pos hz).ne'

/-- The integral with the weight 1 / r₁₂. -/
def Av (f : E → ℝ) : ℝ := ∫ z, f z / rr 0 z

lemma Rap.lim (h : Rap f) : Tendsto (fun ε => Av (f ε)) (𝓝[>] 0) (𝓝 (Av (f 0))) := by
  obtain ⟨D, h1, h2⟩ := h.dom
  --> D : E → ℝ;  h1 : Integrable D volume
  --> h2 : ∀ (ε : ℝ), 0 ≤ ε → ε ≤ 1 → ∀ (z : E), ‖f ε z / rr 0 z‖ ≤ D z
  refine tendsto_integral_filter_of_dominated_convergence D
    (.of_forall fun ε => (((h.1 0).1 ε).div (by fun_prop)).aestronglyMeasurable) ?_ h1 ?_
  --> ⊢ ∀ᶠ (n : ℝ) in 𝓝[>] 0, ∀ᵐ (a : E), ‖f n a / rr 0 a‖ ≤ D a
  · filter_upwards [Ioo_mem_nhdsGT one_pos] with ε hε using ae_of_all _ (h2 ε hε.1.le hε.2.le)
  --> ⊢ ∀ᵐ (a : E), Tendsto (fun n => f n a / rr 0 a) (𝓝[>] 0) (𝓝 (f 0 a / rr 0 a))
  · filter_upwards [ae_ne 3] with z hz
    --> z : E;  hz : z 3 ≠ 0  ⊢ Tendsto (fun n => f n z / rr 0 z) (𝓝[>] 0) (𝓝 (f 0 z / rr 0 z))
    exact (((h.1 0).2 z hz).tendsto.mono_left nhdsWithin_le_nhds).div_const _

lemma Av_lin (h : Rap f) (h' : Rap g) (c : ℝ) : Av (fun z => f 0 z + c * g 0 z) = Av (f 0) + c * Av (g 0) := by
  simp only [Av, add_div, mul_div_assoc]
  --> ⊢ ∫ (z : E), f 0 z / rr 0 z + c * (g 0 z / rr 0 z) = (∫ (z : E), f 0 z / rr 0 z) + c * ∫ (z : E), g 0 z / rr 0 z
  rw [integral_add h.int (h'.int.const_mul c), integral_const_mul]
end

lemma Av_rho (f : E → ℝ) : Av (fun z => rr 0 z * f z) = ∫ z, f z := by
  refine integral_congr_ae ?_
  --> ⊢ (fun z => (fun z => rr 0 z * f z) z / rr 0 z) =ᵐ[volume] f
  filter_upwards [ae_ne 3] with z hz
  --> z : E;  hz : z 3 ≠ 0  ⊢ rr 0 z * f z / rr 0 z = f z
  exact mul_div_cancel_left₀ _ (rr_pos hz).ne'

lemma Mod.rho0 : Mod fun _ z => rr 0 z := by
  obtain ⟨k, h⟩ := Mod.rho
  --> k : ℝ;  h : Grow k rr
  obtain ⟨C, h0, hC⟩ := h.bd
  --> C : ℝ;  h0 : 0 ≤ C;  hC : ∀ (ε : ℝ), 0 ≤ ε → ε ≤ 1 → ∀ (z : E), |rr ε z| ≤ C * Real.exp (k * ‖z‖)
  exact ⟨k, fun _ => h.1 0, fun _ _ => continuousAt_const, C, h0, fun _ _ _ => hC 0 le_rfl zero_le_one⟩

lemma R0.of_compact {f : E → ℝ} (h : Continuous f) (h' : HasCompactSupport f) : R0 f := by
  refine ⟨fun k => ⟨fun _ => h.measurable, fun _ _ => continuousAt_const, ?_⟩⟩
  --> k : ℝ  ⊢ ∃ C, 0 ≤ C ∧ ∀ (ε : ℝ), 0 ≤ ε → ε ≤ 1 → ∀ (z : E), |f z| ≤ C * Real.exp (k * ‖z‖)
  obtain ⟨C, hC⟩ := (h.mul (by fun_prop : Continuous fun z : E => Real.exp (-(k * ‖z‖)))).bounded_above_of_compact_support h'.mul_right
  --> C : ℝ;  hC : ∀ (x : E), ‖(f * fun z => Real.exp (-(k * ‖z‖))) x‖ ≤ C
  refine ⟨C, (norm_nonneg _).trans (hC 0), fun _ _ _ z => ?_⟩
  --> x✝¹ : 0 ≤ x✝²;  x✝ : x✝² ≤ 1;  z : E
  rw [← div_le_iff₀ (Real.exp_pos _)]
  --> ⊢ |f z| / Real.exp (k * ‖z‖) ≤ C
  simpa [Real.exp_neg, div_eq_mul_inv] using hC z

def Test (φ : E → ℝ) : Prop := ContDiff ℝ (⊤ : ℕ∞) φ ∧ HasCompactSupport φ
lemma Test.rap {φ} (h : Test φ) : R0 φ := R0.of_compact h.1.continuous h.2
lemma Test.pd_cont {φ} (h : Test φ) (i) : Continuous (pd i φ) := (h.1.continuous_fderiv (by simp)).clm_apply continuous_const
lemma Test.rap' {φ} (h : Test φ) (i) : R0 (pd i φ) := R0.of_compact (h.pd_cont i) (h.2.fderiv_apply ℝ _)

/-- A family `f` with the gradient `g`. -/
structure Fam (f : ℝ → E → ℝ) (g : Fin 4 → ℝ → E → ℝ) : Prop where
  smooth : ∀ ε, 0 < ε → ContDiff ℝ (⊤ : ℕ∞) (f ε)
  der : ∀ i ε z, 0 < rr ε z → LD i z (f ε) (g i ε z)
  rap : Rap f
  rap' : ∀ i, Rap (g i)

lemma Test.fam {φ} (h : Test φ) : Fam (fun _ => φ) (fun i _ => pd i φ) :=
  ⟨fun _ _ => h.1, fun _ _ _ _ => .of_smooth h.1, h.rap, h.rap'⟩
lemma Fam.lin {f g u du} (h : Fam f g) (h' : Fam u du) (c : ℝ) :
    Fam (fun ε z => f ε z + c * u ε z) (fun i ε z => g i ε z + c * du i ε z) :=
  ⟨fun ε e => (h.1 ε e).add (contDiff_const.mul (h'.1 ε e)), fun i ε z e => (h.2 i ε z e).add ((h'.2 i ε z e).smul c),
    h.3.add (h'.3.smul c), fun i => (h.4 i).add ((h'.4 i).smul c)⟩

def flip (i : Fin 4) (z : E) : E := fun j => if j = i then -z j else z j
def Par (i : Fin 4) (p : ℕ) (f : E → ℝ) : Prop := ∀ z, f (flip i z) = (-1) ^ p * f z
/-- The binary digits of `b` are the parities in `x₁ + x₂`, `x₁ - x₂` and `y₁ - y₂`. -/
def Sec (b : ℕ) (f : E → ℝ) : Prop := Par 0 (b / 4) f ∧ Par 2 (b / 2) f ∧ Par 3 b f

def VV (μ : ℝ) (z : E) : ℝ :=
  (z 0 ^ 4 + 6 * z 0 ^ 2 * z 2 ^ 2 + z 2 ^ 4) / (8 * μ) - (z 0 ^ 2 + z 2 ^ 2) / 2 + μ / 2 + z 1 ^ 2 + z 3 ^ 2
lemma Mod.pot (μ : ℝ) : Mod fun _ z => VV μ z := by
  have c := fun i => (Mod.coord i).pow
  --> c : ∀ (i : Fin 4) (n : ℕ), Mod fun ε z => z i ^ n
  exact (((((((c 0 4).add (((Mod.const 6).mul (c 0 2)).mul (c 2 2))).add (c 2 4)).div _).sub
    (((c 0 2).add (c 2 2)).div 2)).add (.const _)).add (c 1 2)).add (c 3 2)

def dens (μ κ l : ℝ) (f : ℝ → E → ℝ) (g : Fin 4 → ℝ → E → ℝ) (u : ℝ → E → ℝ) (du : Fin 4 → ℝ → E → ℝ) (ε : ℝ) (z : E) : ℝ :=
  rr 0 z * (∑ i, g i ε z * du i ε z + (VV μ z - l) * (f ε z * u ε z)) + κ * (f ε z * u ε z)
lemma Fam.dens {f g u du} (h : Fam f g) (h' : Fam u du) (μ κ l) : Rap (dens μ κ l f g u du) :=
  (Mod.rho0.rap ((Rap.sum fun i => (h.4 i).mul (h'.4 i)).add (((Mod.pot μ).sub (.const l)).rap (h.3.mul h'.3)))).add
    ((h.3.mul h'.3).smul κ)

/-- The quadratic form of `H - l`, in oscillator units. -/
def QQ (μ κ l : ℝ) (φ : E → ℝ) : ℝ := Av (dens μ κ l (fun _ => φ) (fun i _ => pd i φ) (fun _ => φ) (fun i _ => pd i φ) 0)

lemma Fam.approx {f g} (h : Fam f g) {b : ℕ} (hb : ∀ ε, Sec b (f ε)) :
    ∃ φ : ℝ → E → ℝ, (∀ ε, 0 < ε → Test (φ ε) ∧ Sec b (φ ε)) ∧ Rap φ ∧ φ 0 = f 0 ∧
      ∀ μ κ l, Tendsto (fun ε => QQ μ κ l (φ ε)) (𝓝[>] 0) (𝓝 (Av (QD.dens μ κ l f g f g 0))) := by
  obtain ⟨χ, sm, cs, one⟩ : ∃ χ : ℝ → ℝ, ContDiff ℝ (⊤ : ℕ∞) χ ∧ HasCompactSupport χ ∧ χ 0 = 1 := by
    let χ : ContDiffBump (0 : ℝ) := ⟨1, 2, one_pos, one_lt_two⟩
    exact ⟨χ, χ.contDiff, χ.hasCompactSupport, χ.one_of_mem_closedBall (by simp [χ])⟩
  have md : ∀ ψ : ℝ → ℝ, Continuous ψ → HasCompactSupport ψ → Mod fun ε z => ψ (ε * ∑ i, z i * z i) := by
    intro ψ h1 h2
    --> ψ : ℝ → ℝ;  h1 : Continuous ψ;  h2 : HasCompactSupport ψ
    obtain ⟨C, hC⟩ := h1.bounded_above_of_compact_support h2
    --> C : ℝ;  hC : ∀ (x : ℝ), ‖ψ x‖ ≤ C
    exact ⟨0, fun _ => by fun_prop, fun _ _ => by fun_prop, C, (norm_nonneg _).trans (hC 0), fun _ _ _ _ => by simpa using hC _⟩
  set φ : ℝ → E → ℝ := fun ε z => χ (ε * ∑ i, z i * z i) * f ε z with hφ
  set dφ : Fin 4 → ℝ → E → ℝ := fun j ε z =>
    deriv χ (ε * ∑ i, z i * z i) * (ε * (2 * z j)) * f ε z + χ (ε * ∑ i, z i * z i) * g j ε z with hd
  have F : Fam φ dφ := by
    refine ⟨fun ε e => (sm.comp (by fun_prop)).mul (h.1 ε e), fun i ε z e => ?_, (md χ sm.continuous cs).rap h.3, fun i =>
      (((md _ (sm.continuous_deriv (by simp)) cs.deriv).mul (Mod.eps.mul ((Mod.const 2).mul (.coord i)))).rap h.3).add
        ((md χ sm.continuous cs).rap (h.4 i))⟩
    --> i : Fin 4;  ε : ℝ;  z : E;  e : 0 < rr ε z  ⊢ LD i z (φ ε) (dφ i ε z)
    have c := fun j => (LD.coord (i := i) (z := z) j).mul (LD.coord j)
    --> c : ∀ (j : Fin 4), LD i z (fun z => z j * z j) (kd i j * z j + z j * kd i j)
    have : LD i z (fun z => ∑ i, z i * z i) (2 * z i) := by
      simp only [Fin.sum_univ_four]
      --> ⊢ LD i z (fun z => z 0 * z 0 + z 1 * z 1 + z 2 * z 2 + z 3 * z 3) (2 * z i)
      refine ((((c 0).add (c 1)).add (c 2)).add (c 3)).eq ?_
      --> ⊢ kd i 0 * z 0 + z 0 * kd i 0 + (kd i 1 * z 1 + z 1 * kd i 1) + (kd i 2 * z 2 + z 2 * kd i 2) + (kd i 3 * z 3 + z 3 * kd i 3) = 2 * z i
      fin_cases i <;> simp [kd, two_mul]
    exact ((this.smul ε).comp (sm.differentiable (by simp) _).hasDerivAt).mul (h.2 i ε z e)
  refine ⟨φ, fun ε e => ⟨⟨F.1 ε e, ?_⟩, ?_⟩, F.3, by simp [hφ, one], fun μ κ l => ?_⟩
  --> ε : ℝ;  e : 0 < ε  ⊢ HasCompactSupport (φ ε)
  · obtain ⟨R, R0, hR⟩ := cs.exists_pos_le_norm
    --> R : ℝ;  R0 : 0 < R;  hR : ∀ (x : ℝ), R ≤ ‖x‖ → χ x = 0
    refine HasCompactSupport.intro (isCompact_closedBall 0 √(R / ε)) fun z hz => ?_
    --> z : E;  hz : z ∉ Metric.closedBall 0 √(R / ε)  ⊢ φ ε z = 0
    rw [mem_closedBall_zero_iff, pi_norm_le_iff_of_nonneg (Real.sqrt_nonneg _)] at hz
    --> hz : ¬∀ (i : Fin 4), ‖z i‖ ≤ √(R / ε)
    obtain ⟨i, hi⟩ := not_forall.1 hz
    --> i : Fin 4;  hi : ¬‖z i‖ ≤ √(R / ε)
    have h1 : R / ε ≤ z i * z i := by by_contra! h; /-> h : z i * z i < R / ε  ⊢ False -/ exact hi (Real.abs_le_sqrt (by linarith))
    have h2 := h1.trans (Finset.single_le_sum (f := fun i => z i * z i) (fun _ _ => mul_self_nonneg _) (Finset.mem_univ i))
    --> h2 : R / ε ≤ ∑ x, z x * z x
    simp only [hφ]
    --> ⊢ χ (ε * ∑ i, z i * z i) * f ε z = 0
    rw [hR _ (((div_le_iff₀' e).1 h2).trans (le_abs_self _)), zero_mul]
  --> ε : ℝ;  e : 0 < ε  ⊢ Sec b (φ ε)
  · have : ∀ i p, Par i p (f ε) → Par i p (φ ε) := fun i p hp z => by
      --> i : Fin 4;  p : ℕ;  hp : Par i p (f ε);  z : E  ⊢ φ ε (flip i z) = (-1) ^ p * φ ε z
      have : ∀ j, flip i z j * flip i z j = z j * z j := fun j => by unfold flip; /-> j : Fin 4  ⊢ ((if j = i then -z j else z j) * if j = i then -z j else z j) = z j * z j -/ split_ifs <;> ring
      simp only [hφ, this, hp z]; /-> ⊢ χ (ε * ∑ x, z x * z x) * ((-1) ^ p * f ε z) = (-1) ^ p * (χ (ε * ∑ x, z x * z x) * f ε z) -/ ring
    exact ⟨this _ _ (hb ε).1, this _ _ (hb ε).2.1, this _ _ (hb ε).2.2⟩
  --> μ κ l : ℝ
  · have h1 := (F.dens F μ κ l).lim
    --> h1 : Tendsto (fun ε => Av (QD.dens μ κ l φ dφ φ dφ ε)) (𝓝[>] 0) (𝓝 (Av (QD.dens μ κ l φ dφ φ dφ 0)))
    have h2 : QD.dens μ κ l φ dφ φ dφ 0 = QD.dens μ κ l f g f g 0 := by ext z; /-> z : E  ⊢ QD.dens μ κ l φ dφ φ dφ 0 z = QD.dens μ κ l f g f g 0 z -/ simp [QD.dens, hφ, hd, one]
    rw [h2] at h1
    --> h1 : Tendsto (fun ε => Av (QD.dens μ κ l φ dφ φ dφ ε)) (𝓝[>] 0) (𝓝 (Av (QD.dens μ κ l f g f g 0)))
    refine h1.congr' ?_
    --> ⊢ (fun ε => Av (QD.dens μ κ l φ dφ φ dφ ε)) =ᶠ[𝓝[>] 0] fun ε => QQ μ κ l (φ ε)
    filter_upwards [self_mem_nhdsWithin] with ε (e : 0 < ε)
    --> ε : ℝ;  e : 0 < ε  ⊢ Av (QD.dens μ κ l φ dφ φ dφ ε) = QQ μ κ l (φ ε)
    have : ∀ i z, pd i (φ ε) z = dφ i ε z := fun i z =>
      HasDerivAt.unique (LD.of_smooth (F.1 ε e)) (F.2 i ε z (Real.sqrt_pos.2 (by positivity)))
    unfold QQ QD.dens; /-> ⊢ (Av fun z => rr 0 z * (∑ i, dφ i ε z * dφ i ε z + (VV μ z - l) * (φ ε z * φ ε z)) + κ * (φ ε z * φ ε z)) = Av fun z => rr 0 z * (∑ i, (fun i x => pd i (φ ε)) i 0 z * (fun i x => pd i (φ ε)) i 0 z + (VV μ z - l) * ((fun x => φ ε) 0 z * (fun x => φ ε) 0 z)) + κ * ((fun x => φ ε) 0 z * (fun x => φ ε) 0 z) -/ simp only [this]

/-- A trial function, with `w = r₁₂ (H - l) u` in the weak sense. -/
structure Trial (μ κ l : ℝ) (b : ℕ) (u : ℝ → E → ℝ) (du : Fin 4 → ℝ → E → ℝ) (w : ℝ → E → ℝ) : Prop where
  fam : Fam u du
  sec : ∀ ε, Sec b (u ε)
  rap : Rap w
  weak : ∀ f g, Fam f g → Av (dens μ κ l f g u du 0) = Av fun z => f 0 z * w 0 z

def Lower (μ κ l : ℝ) (b : ℕ) : Prop := ∀ φ, Test φ → Sec b φ → 0 ≤ QQ μ κ l φ
def Upper (μ κ l : ℝ) (b : ℕ) : Prop := ∃ φ, Test φ ∧ Sec b φ ∧ QQ μ κ l φ < 0
/-- At most one level of the sector is below `l`. -/
def Gap (μ κ l : ℝ) (b : ℕ) (G : E → ℝ) : Prop := ∀ φ, Test φ → Sec b φ → 0 ≤ QQ μ κ l φ + (∫ z, G z * φ z) ^ 2

lemma Av_mono {f g} (h : Rap f) (h' : Rap g) (le : ∀ z, f 0 z ≤ g 0 z) : Av (f 0) ≤ Av (g 0) :=
  integral_mono h.int h'.int fun z => div_le_div_of_nonneg_right (le z) (rr_nonneg _ _)

lemma Fam.mono {f g} (h : Fam f g) (μ : ℝ) {κ κ' l l' : ℝ} (h1 : κ' ≤ κ) (h2 : l ≤ l') :
    Av (QD.dens μ κ' l' f g f g 0) ≤ Av (QD.dens μ κ l f g f g 0) := by
  refine Av_mono (h.dens h _ _ _) (h.dens h _ _ _) fun z => ?_
  --> z : E  ⊢ QD.dens μ κ' l' f g f g 0 z ≤ QD.dens μ κ l f g f g 0 z
  have := mul_self_nonneg (f 0 z)
  --> this : 0 ≤ f 0 z * f 0 z
  have := rr_nonneg 0 z
  --> this : 0 ≤ rr 0 z
  unfold QD.dens; /-> ⊢ rr 0 z * (∑ i, g i 0 z * g i 0 z + (VV μ z - l') * (f 0 z * f 0 z)) + κ' * (f 0 z * f 0 z) ≤ rr 0 z * (∑ i, g i 0 z * g i 0 z + (VV μ z - l) * (f 0 z * f 0 z)) + κ * (f 0 z * f 0 z) -/ gcongr

lemma Gap.lower {μ κ κ' l l' b} (h : Gap μ κ' l' b fun _ => 0) (h1 : κ' ≤ κ) (h2 : l ≤ l') : Lower μ κ l b :=
  fun φ t s => le_trans (by simpa [QQ] using h φ t s) (t.fam.mono μ h1 h2)

variable {μ κ l l' : ℝ} {b : ℕ} {u w : ℝ → E → ℝ} {du : Fin 4 → ℝ → E → ℝ}

lemma Trial.neg (h : Trial μ κ l b u du w)
    (h1 : Av (fun z => u 0 z * w 0 z) < (l' - l) * Av fun z => rr 0 z * (u 0 z * u 0 z)) :
    Av (dens μ κ l' u du u du 0) < 0 := by
  have h2 := Av_lin (h.fam.dens h.fam μ κ l) (Mod.rho.rap (h.fam.3.mul h.fam.3)) (l - l')
  --> h2 : (Av fun z => dens μ κ l u du u du 0 z + (l - l') * (rr 0 z * (u 0 z * u 0 z))) = Av (dens μ κ l u du u du 0) + (l - l') * Av fun z => rr 0 z * (u 0 z * u 0 z)
  rw [h.weak _ _ h.fam] at h2
  --> h2 : … = (Av fun z => u 0 z * w 0 z) + …
  refine lt_of_eq_of_lt (Eq.trans ?_ h2) (by linarith)
  --> ⊢ Av (dens μ κ l' u du u du 0) = Av fun z => dens μ κ l u du u du 0 z + (l - l') * (rr 0 z * (u 0 z * u 0 z))
  congr 1; ext z; unfold dens; /-> z : E  ⊢ rr 0 z * (∑ i, du i 0 z * du i 0 z + (VV μ z - l') * (u 0 z * u 0 z)) + κ * (u 0 z * u 0 z) = rr 0 z * (∑ i, du i 0 z * du i 0 z + (VV μ z - l) * (u 0 z * u 0 z)) + κ * (u 0 z * u 0 z) + … -/ ring

lemma Trial.upper (h : Trial μ κ l b u du w) (h1 : Av (dens μ κ l' u du u du 0) < 0) : Upper μ κ l' b := by
  obtain ⟨φ, h2, -, -, h3⟩ := h.fam.approx h.sec
  --> φ : ℝ → E → ℝ;  h2 : ∀ (ε : ℝ), 0 < ε → Test (φ ε) ∧ Sec b (φ ε)
  --> h3 : ∀ (μ κ l : ℝ), Tendsto (fun ε => QQ μ κ l (φ ε)) (𝓝[>] 0) (𝓝 (Av (dens μ κ l u du u du 0)))
  obtain ⟨ε, h4, e⟩ := (((h3 μ κ l').eventually_lt_const h1).and self_mem_nhdsWithin).exists
  --> ε : ℝ;  h4 : QQ μ κ l' (φ ε) < 0;  e : 0 < ε
  exact ⟨φ ε, (h2 ε e).1, (h2 ε e).2, h4⟩

lemma Trial.lower (h : Trial μ κ l b u du w) (h1 : Av (dens μ κ l' u du u du 0) < 0) {δ β : ℝ} {G : E → ℝ}
    (hδ : 0 < δ) (hl : l ≤ β) (hl' : l' ≤ β) (hG : R0 G) (gap : Gap μ (κ - δ) β b G)
    (h2 : Av (fun z => w 0 z * w 0 z) ≤ δ * Av fun z => u 0 z * w 0 z) : Lower μ κ l b := by
  have U := h.fam
  --> U : Fam u du
  have RG : ∀ {f}, Rap f → Rap fun ε z => rr 0 z * (G z * f ε z) := fun hf => Mod.rho0.rap (Rap.mul hG hf)
  have gap' : ∀ f g, Fam f g → (∀ ε, Sec b (f ε)) →
      0 ≤ Av (dens μ (κ - δ) β f g f g 0) + (Av fun z => rr 0 z * (G z * f 0 z)) ^ 2 := by
    intro f g F S
    --> f : ℝ → E → ℝ;  g : Fin 4 → ℝ → E → ℝ;  F : Fam f g;  S : ∀ (ε : ℝ), Sec b (f ε)
    obtain ⟨φ, h2, h3, h4, h5⟩ := F.approx S
    --> φ : ℝ → E → ℝ;  h2 : ∀ (ε : ℝ), 0 < ε → Test (φ ε) ∧ Sec b (φ ε);  h3 : Rap φ;  h4 : φ 0 = f 0
    --> h5 : ∀ (μ κ l : ℝ), Tendsto (fun ε => QQ μ κ l (φ ε)) (𝓝[>] 0) (𝓝 (Av (dens μ κ l f g f g 0)))
    rw [← h4]
    --> ⊢ 0 ≤ Av (dens μ (κ - δ) β f g f g 0) + (Av fun z => rr 0 z * (G z * φ 0 z)) ^ 2
    refine ge_of_tendsto ((h5 _ _ _).add ((RG h3).lim.pow 2)) ?_
    --> ⊢ ∀ᶠ (c : ℝ) in 𝓝[>] 0, 0 ≤ QQ μ (κ - δ) β (φ c) + (Av fun z => rr 0 z * (G z * φ c z)) ^ 2
    filter_upwards [self_mem_nhdsWithin] with ε e
    --> ε : ℝ;  e : ε ∈ Set.Ioi 0  ⊢ 0 ≤ QQ μ (κ - δ) β (φ ε) + (Av fun z => rr 0 z * (G z * φ ε z)) ^ 2
    rw [Av_rho]; /-> ⊢ 0 ≤ QQ μ (κ - δ) β (φ ε) + (∫ (z : E), G z * φ ε z) ^ 2 -/ exact gap _ (h2 ε e).1 (h2 ε e).2
  have ne : (Av fun z => rr 0 z * (G z * u 0 z)) ≠ 0 := fun h0 => by
    --> h0 : (Av fun z => rr 0 z * (G z * u 0 z)) = 0  ⊢ False
    have := gap' _ _ U h.sec
    --> this : 0 ≤ Av (dens μ (κ - δ) β u du u du 0) + (Av fun z => rr 0 z * (G z * u 0 z)) ^ 2
    rw [h0] at this
    --> this : 0 ≤ Av (dens μ (κ - δ) β u du u du 0) + 0 ^ 2
    linarith [U.mono μ (by linarith : κ - δ ≤ κ) hl']
  intro φ T S
  --> φ : E → ℝ;  T : Test φ;  S : Sec b φ  ⊢ 0 ≤ QQ μ κ l φ
  obtain ⟨t, ht⟩ : ∃ t, (Av fun z => rr 0 z * (G z * φ z)) + t * (Av fun z => rr 0 z * (G z * u 0 z)) = 0 :=
    ⟨-(Av fun z => rr 0 z * (G z * φ z)) / (Av fun z => rr 0 z * (G z * u 0 z)), by rw [div_mul_cancel₀ _ ne]; /-> ⊢ ((Av fun z => rr 0 z * (G z * φ z)) + -Av fun z => rr 0 z * (G z * φ z)) = 0 -/ ring⟩
  have V := T.fam.lin U t
  --> V : Fam (fun ε z => φ z + t * u ε z) fun i ε z => pd i φ z + t * du i ε z
  have h3 := gap' _ _ V fun ε => by
    --> ε : ℝ  ⊢ Sec b fun z => φ z + t * u ε z
    have : ∀ i p, Par i p φ → Par i p (u ε) → Par i p fun z => φ z + t * u ε z := fun i p a b z => by
      --> h : Trial μ κ l b✝ u du w;  gap : Gap μ (κ - δ) β b✝ G
      --> gap' : ∀ (f : ℝ → E → ℝ) (g : Fin 4 → ℝ → E → ℝ), Fam f g → (∀ (ε : ℝ), Sec b✝ (f ε)) → …
      --> S : Sec b✝ φ;  i : Fin 4;  p : ℕ;  a : Par i p φ;  b : Par i p (u ε);  z : E
      --> ⊢ (fun z => φ z + t * u ε z) (flip i z) = (-1) ^ p * (fun z => φ z + t * u ε z) z
      simp only [a z, b z]; /-> ⊢ (-1) ^ p * φ z + t * ((-1) ^ p * u ε z) = (-1) ^ p * (φ z + t * u ε z) -/ ring
    exact ⟨this _ _ S.1 (h.sec ε).1, this _ _ S.2.1 (h.sec ε).2.1, this _ _ S.2.2 (h.sec ε).2.2⟩
  --> h3 : 0 ≤ Av (dens μ (κ - δ) β (fun ε z => φ z + t * u ε z) (fun i ε z => pd i φ z + t * du i ε z) (fun ε z => φ z + t * u ε z) (fun i ε z => pd i φ z + t * du i ε z) 0) + (Av fun z => rr 0 z * (G z * (φ z + t * u 0 z))) ^ 2
  rw [← Av_lin (RG T.rap) (RG U.3)] at ht
  --> ht : (Av fun z => rr 0 z * (G z * φ z) + t * (rr 0 z * (G z * u 0 z))) = 0
  rw [show (Av fun z => rr 0 z * (G z * (φ z + t * u 0 z))) = 0 from Eq.trans (by congr 1; ext z; ring) ht] at h3
  --> h3 : 0 ≤ … + 0 ^ 2
  have r1 := T.fam.dens T.fam μ κ l
  --> r1 : Rap (dens μ κ l (fun x => φ) (fun i x => pd i φ) (fun x => φ) fun i x => pd i φ)
  have r2 := V.dens U μ κ l
  --> r2 : Rap (dens μ κ l (fun ε z => φ z + t * u ε z) (fun i ε z => pd i φ z + t * du i ε z) u du)
  have r3 := V.3.mul h.rap
  --> r3 : Rap fun ε z => (φ z + t * u ε z) * w ε z
  have r4 := U.dens U μ κ l
  --> r4 : Rap (dens μ κ l u du u du)
  have r5 := h.rap.mul h.rap
  --> r5 : Rap fun ε z => w ε z * w ε z
  have s2 := r1.add (r2.smul (2 * t))
  --> s2 : Rap fun ε z => dens μ κ l (fun x => φ) (fun i x => pd i φ) (fun x => φ) (fun i x => pd i φ) ε z + 2 * t * dens μ κ l (fun ε z => φ z + t * u ε z) (fun i ε z => pd i φ z + t * du i ε z) u du ε z
  have s3 := s2.add (r3.smul (-2 * t))
  --> s3 : Rap fun ε z => dens μ κ l (fun x => φ) (fun i x => pd i φ) (fun x => φ) (fun i x => pd i φ) ε z + 2 * t * dens μ κ l (fun ε z => φ z + t * u ε z) (fun i ε z => pd i φ z + t * du i ε z) u du ε z + -2 * t * ((φ z + t * u ε z) * w ε z)
  have s4 := s3.add (r4.smul (-t ^ 2))
  --> s4 : Rap fun ε z => dens μ κ l (fun x => φ) (fun i x => pd i φ) (fun x => φ) (fun i x => pd i φ) ε z + 2 * t * dens μ κ l (fun ε z => φ z + t * u ε z) (fun i ε z => pd i φ z + t * du i ε z) u du ε z + -2 * t * ((φ z + t * u ε z) * w ε z) + -t ^ 2 * dens μ κ l u du u du ε z
  have h4 := Av_mono (V.dens V μ (κ - δ) l) (s4.add (r5.smul (t ^ 2 / δ))) fun z => by
    --> z : E  ⊢ (long)
    have : 0 ≤ (δ * (φ z + t * u 0 z) - t * w 0 z) ^ 2 / δ := by positivity
    refine sub_nonneg.1 (this.trans_eq ?_)
    simp only [dens, Fin.sum_univ_four]; field_simp; ring
  rw [Av_lin s4 r5, Av_lin s3 r4, Av_lin s2 r3, Av_lin r1 r2, h.weak _ _ V, h.weak _ _ U] at h4
  have h5 := V.mono μ (le_refl (κ - δ)) hl
  --> h5 : Av (dens μ (κ - δ) β (fun ε z => φ z + t * u ε z) (fun i ε z => pd i φ z + t * du i ε z) (fun ε z => φ z + t * u ε z) (fun i ε z => pd i φ z + t * du i ε z) 0) ≤ Av (dens μ (κ - δ) l (fun ε z => φ z + t * u ε z) (fun i ε z => pd i φ z + t * du i ε z) (fun ε z => φ z + t * u ε z) (fun i ε z => pd i φ z + t * du i ε z) 0)
  have h6 := mul_le_mul_of_nonneg_left h2 (by positivity : 0 ≤ t ^ 2 / δ)
  --> h6 : (t ^ 2 / δ * Av fun z => w 0 z * w 0 z) ≤ t ^ 2 / δ * (δ * Av fun z => u 0 z * w 0 z)
  rw [← mul_assoc, div_mul_cancel₀ _ hδ.ne'] at h6
  --> h6 : (t ^ 2 / δ * Av fun z => w 0 z * w 0 z) ≤ t ^ 2 * Av fun z => u 0 z * w 0 z
  unfold QQ; /-> ⊢ 0 ≤ Av (dens μ κ l (fun x => φ) (fun i x => pd i φ) (fun x => φ) (fun i x => pd i φ) 0) -/ linarith

end QD
end

/-! # The trial functions and their Laplacians -/
noncomputable section
namespace QD
open Finset

/-- `L` is r₁₂ times the Laplacian of `f`. -/
def Lap (f : ℝ → E → ℝ) (L : E → ℝ) : Prop := ∃ g h : Fin 4 → ℝ → E → ℝ, Fam f g ∧ (∀ i, Rap (h i)) ∧
  (∀ i z, 0 < rr 0 z → LD i z (g i 0) (h i 0 z / rr 0 z)) ∧ ∀ z : E, z 3 ≠ 0 → ∑ i, h i 0 z = L z

lemma Lap.sum {f : ℕ → ℝ → E → ℝ} {L : ℕ → E → ℝ} (c : ℕ → ℝ) (h : ∀ n, Lap (f n) (L n)) (M : ℕ) :
    Lap (fun ε z => ∑ n ∈ range M, c n * f n ε z) (fun z => ∑ n ∈ range M, c n * L n z) := by
  induction M with
  | zero =>
    --> ⊢ Lap (fun ε z => ∑ n ∈ range 0, c n * f n ε z) fun z => ∑ n ∈ range 0, c n * L n z
    simp only [sum_range_zero]
    --> ⊢ Lap (fun ε z => 0) fun z => 0
    exact ⟨fun _ _ _ => 0, fun _ _ _ => 0, ⟨fun _ _ => contDiff_const, fun _ _ _ _ => LD.const 0, .zero, fun _ => .zero⟩,
      fun _ => .zero, fun _ _ _ => (LD.const 0).eq (by simp), by simp⟩
  | succ M ih =>
    --> ih : Lap (fun ε z => ∑ n ∈ range M, c n * f n ε z) fun z => ∑ n ∈ range M, c n * L n z
    --> ⊢ Lap (fun ε z => ∑ n ∈ range (M + 1), c n * f n ε z) fun z => ∑ n ∈ range (M + 1), c n * L n z
    obtain ⟨g, k, a1, a2, a3, a4⟩ := ih
    --> g k : Fin 4 → ℝ → E → ℝ;  a1 : Fam (fun ε z => ∑ n ∈ range M, c n * f n ε z) g
    --> a2 : ∀ (i : Fin 4), Rap (k i)
    --> a3 : ∀ (i : Fin 4) (z : E), 0 < rr 0 z → LD i z (g i 0) (k i 0 z / rr 0 z)
    --> a4 : ∀ (z : E), z 3 ≠ 0 → ∑ i, k i 0 z = (fun z => ∑ n ∈ range M, c n * L n z) z
    obtain ⟨g', k', b1, b2, b3, b4⟩ := h M
    --> g' k' : Fin 4 → ℝ → E → ℝ;  b1 : Fam (f M) g';  b2 : ∀ (i : Fin 4), Rap (k' i)
    --> b3 : ∀ (i : Fin 4) (z : E), 0 < rr 0 z → LD i z (g' i 0) (k' i 0 z / rr 0 z)
    --> b4 : ∀ (z : E), z 3 ≠ 0 → ∑ i, k' i 0 z = L M z
    simp only [sum_range_succ]
    --> ⊢ Lap (fun ε z => ∑ n ∈ range M, c n * f n ε z + c M * f M ε z) fun z => ∑ n ∈ range M, c n * L n z + c M * L M z
    refine ⟨_, _, a1.lin b1 (c M), fun i => (a2 i).add ((b2 i).smul (c M)),
      fun i z e => ((a3 i z e).add ((b3 i z e).smul _)).eq (by ring), fun z e => ?_⟩
    --> z : E;  e : z 3 ≠ 0
    --> ⊢ ∑ i, (k i 0 z + c M * k' i 0 z) = (fun z => ∑ n ∈ range M, c n * L n z + c M * L M z) z
    simp only [sum_add_distrib, ← mul_sum, a4 z e, b4 z e]

lemma Lap.trial {u L} (h : Lap u L) {b : ℕ} (hb : ∀ ε, Sec b (u ε)) (μ κ l : ℝ) :
    ∃ du w, Trial μ κ l b u du w ∧ ∀ z : E, z 3 ≠ 0 → w 0 z = (rr 0 z * (VV μ z - l) + κ) * u 0 z - L z := by
  obtain ⟨du, k, U, a2, a3, a4⟩ := h
  --> du k : Fin 4 → ℝ → E → ℝ;  U : Fam u du;  a2 : ∀ (i : Fin 4), Rap (k i)
  --> a3 : ∀ (i : Fin 4) (z : E), 0 < rr 0 z → LD i z (du i 0) (k i 0 z / rr 0 z)
  --> a4 : ∀ (z : E), z 3 ≠ 0 → ∑ i, k i 0 z = L z
  have W := (((Mod.rho.mul ((Mod.pot μ).sub (.const l))).add (.const κ)).rap U.3).sub (Rap.sum a2)
  --> W : Rap fun ε z => (rr ε z * (VV μ z - l) + κ) * u ε z - ∑ i, k i ε z
  refine ⟨du, _, ⟨U, hb, W, fun f g F => ?_⟩, fun z e => by simp only [a4 z e]⟩
  --> f : ℝ → E → ℝ;  g : Fin 4 → ℝ → E → ℝ;  F : Fam f g
  --> ⊢ Av (dens μ κ l f g u du 0) = Av fun z => f 0 z * ((rr 0 z * (VV μ z - l) + κ) * u 0 z - ∑ i, k i 0 z)
  have R := fun i => (Mod.rho.rap ((F.4 i).mul (U.4 i))).add (F.3.mul (a2 i))
  --> R : ∀ (i : Fin 4), Rap fun ε z => rr ε z * (g i ε z * du i ε z) + f ε z * k i ε z
  have Z : ∀ i, ∫ z, (rr 0 z * (g i 0 z * du i 0 z) + f 0 z * k i 0 z) / rr 0 z = 0 := fun i =>
    int_deriv_zero i (fun z e => ((F.2 i 0 z e).mul (a3 i z e)).eq (by field_simp)) (F.3.mul (U.4 i)).int' (R i).int
  have Z' : Av (fun z => ∑ i, (rr 0 z * (g i 0 z * du i 0 z) + f 0 z * k i 0 z)) = 0 := by
    simp only [Av, sum_div]; rw [integral_finsetSum _ fun i _ => (R i).int]; /-> ⊢ ∑ i, ∫ (a : E), (rr 0 a * (g i 0 a * du i 0 a) + f 0 a * k i 0 a) / rr 0 a = 0 -/ simp only [Z, sum_const_zero]
  have := Av_lin (F.3.mul W) (Rap.sum R) 1
  --> this : (Av fun z => f 0 z * ((rr 0 z * (VV μ z - l) + κ) * u 0 z - ∑ i, k i 0 z) + 1 * ∑ i, (rr 0 z * (g i 0 z * du i 0 z) + f 0 z * k i 0 z)) = (Av fun z => f 0 z * ((rr 0 z * (VV μ z - l) + κ) * u 0 z - ∑ i, k i 0 z)) + 1 * Av fun z => ∑ i, (rr 0 z * (g i 0 z * du i 0 z) + f 0 z * k i 0 z)
  rw [Z', mul_zero, add_zero] at this
  --> this : (Av fun z => f 0 z * ((rr 0 z * (VV μ z - l) + κ) * u 0 z - ∑ i, k i 0 z) + 1 * ∑ i, (rr 0 z * (g i 0 z * du i 0 z) + f 0 z * k i 0 z)) = Av fun z => f 0 z * ((rr 0 z * (VV μ z - l) + κ) * u 0 z - ∑ i, k i 0 z)
  rw [← this]; congr 1; ext z; simp only [dens, Fin.sum_univ_four]; /-> z : E  ⊢ (long) -/ ring

def TT (b s : ℝ) (A B F G : ℝ → ℝ) (ε : ℝ) (z : E) : ℝ :=
  A (b * z 0) * B (z 1) * F (s * (rr ε z + z 2)) * G (s * (rr ε z - z 2))
def dT (b s : ℝ) (A B F G : ℝ → ℝ) (i : Fin 4) (ε : ℝ) (z : E) : ℝ :=
  b * kd i 0 * TT b s (deriv A) B F G ε z + kd i 1 * TT b s A (deriv B) F G ε z
    + s * (nn i ε z + kd i 2) * TT b s A B (deriv F) G ε z + s * (nn i ε z - kd i 2) * TT b s A B F (deriv G) ε z

variable {b s : ℝ} {A B F G : ℝ → ℝ}

lemma TT_rap (hb : 0 < b) (hs : 0 < s) (hA : PE A) (hB : PE B) (hF : PE F) (hG : PE G) : Rap (TT b s A B F G) := by
  have := hA.smooth.continuous; have := hB.smooth.continuous; have := hF.smooth.continuous; have := hG.smooth.continuous
  --> this✝² : Continuous A;  this✝¹ : Continuous B;  this✝ : Continuous F;  this : Continuous G
  refine ⟨fun k => ⟨fun ε => by unfold TT; fun_prop, fun z _ => by unfold TT rr; fun_prop, ?_⟩⟩
  --> k : ℝ
  --> ⊢ ∃ C, 0 ≤ C ∧ ∀ (ε : ℝ), 0 ≤ ε → ε ≤ 1 → ∀ (z : E), |TT b s A B F G ε z| ≤ C * Real.exp (k * ‖z‖)
  obtain ⟨C1, p1, h1⟩ := hA.decay (-|k| / b)
  --> C1 : ℝ;  p1 : 0 ≤ C1;  h1 : ∀ (x : ℝ), |A x| ≤ C1 * Real.exp (-|k| / b * |x|)
  obtain ⟨C2, p2, h2⟩ := hB.decay (-|k|)
  --> C2 : ℝ;  p2 : 0 ≤ C2;  h2 : ∀ (x : ℝ), |B x| ≤ C2 * Real.exp (-|k| * |x|)
  obtain ⟨C3, p3, h3⟩ := hF.decay (-|k| / s)
  --> C3 : ℝ;  p3 : 0 ≤ C3;  h3 : ∀ (x : ℝ), |F x| ≤ C3 * Real.exp (-|k| / s * |x|)
  obtain ⟨C4, p4, h4⟩ := hG.decay (-|k| / s)
  --> C4 : ℝ;  p4 : 0 ≤ C4;  h4 : ∀ (x : ℝ), |G x| ≤ C4 * Real.exp (-|k| / s * |x|)
  refine ⟨C1 * C2 * C3 * C4, by positivity, fun ε e _ z => ?_⟩
  --> ε : ℝ;  e : 0 ≤ ε;  x✝ : ε ≤ 1;  z : E
  --> ⊢ |TT b s A B F G ε z| ≤ C1 * C2 * C3 * C4 * Real.exp (k * ‖z‖)
  have N : ‖z‖ ≤ |z 0| + |z 1| + |rr ε z + z 2| + |rr ε z - z 2| := by
    refine (pi_norm_le_iff_of_nonneg (by positivity)).2 fun i => ?_
    --> i : Fin 4  ⊢ ‖z i‖ ≤ |z 0| + |z 1| + |rr ε z + z 2| + |rr ε z - z 2|
    have := le_rr e z
    --> this : |z 2| ≤ rr ε z ∧ |z 3| ≤ rr ε z
    have := abs_nonneg (z 0); have := abs_nonneg (z 1); have := rr_nonneg ε z
    --> this✝¹ : 0 ≤ |z 0|;  this✝ : 0 ≤ |z 1|;  this : 0 ≤ rr ε z
    have := le_abs_self (rr ε z + z 2); have := le_abs_self (rr ε z - z 2)
    --> this✝ : rr ε z + z 2 ≤ |rr ε z + z 2|;  this : rr ε z - z 2 ≤ |rr ε z - z 2|
    fin_cases i <;> simp <;> linarith
  simp only [TT, abs_mul]
  --> ⊢ |A (b * z 0)| * |B (z 1)| * |F (s * (rr ε z + z 2))| * |G (s * (rr ε z - z 2))| ≤ …
  grw [h1, h2, h3, h4]
  --> ⊢ C1 * Real.exp (-|k| / b * |b * z 0|) * (C2 * Real.exp (-|k| * |z 1|)) * (C3 * Real.exp (-|k| / s * |s * (rr ε z + z 2)|)) * (C4 * Real.exp (-|k| / s * |s * (rr ε z - z 2)|)) ≤ …
  calc _ = C1 * C2 * C3 * C4 * Real.exp (-|k| * (|z 0| + |z 1| + |rr ε z + z 2| + |rr ε z - z 2|)) := by
        simp only [abs_mul, abs_of_pos hb, abs_of_pos hs, ← mul_assoc, div_mul_cancel₀ _ hb.ne', div_mul_cancel₀ _ hs.ne']
        --> ⊢ C1 * Real.exp (-|k| * |z 0|) * C2 * Real.exp (-|k| * |z 1|) * C3 * Real.exp (-|k| * |rr ε z + z 2|) * C4 * Real.exp (-|k| * |rr ε z - z 2|) = …
        simp only [mul_add, Real.exp_add]; /-> ⊢ … = C1 * C2 * C3 * C4 * (Real.exp (-|k| * |z 0|) * Real.exp (-|k| * |z 1|) * Real.exp (-|k| * |rr ε z + z 2|) * Real.exp (-|k| * |rr ε z - z 2|)) -/ ring
    _ ≤ _ := by gcongr _ * Real.exp ?_; /-> ⊢ -|k| * (|z 0| + |z 1| + |rr ε z + z 2| + |rr ε z - z 2|) ≤ k * ‖z‖ -/ nlinarith [neg_abs_le k, norm_nonneg z, abs_nonneg k]

lemma TT_fam (hb : 0 < b) (hs : 0 < s) (hA : PE A) (hB : PE B) (hF : PE F) (hG : PE G) :
    Fam (TT b s A B F G) (dT b s A B F G) := by
  refine ⟨fun ε e => ?_, fun i ε z e => ?_, TT_rap hb hs hA hB hF hG, fun i => ?_⟩
  --> ε : ℝ;  e : 0 < ε  ⊢ ContDiff ℝ (↑⊤) (TT b s A B F G ε)
  · have := hA.smooth; have := hB.smooth; have := hF.smooth; have := hG.smooth
    --> this✝² : ContDiff ℝ (↑⊤) A;  this✝¹ : ContDiff ℝ (↑⊤) B;  this✝ : ContDiff ℝ (↑⊤) F
    --> this : ContDiff ℝ (↑⊤) G
    have : ContDiff ℝ (⊤ : ℕ∞) (rr ε) := ContDiff.sqrt (by fun_prop) fun z => by positivity
    unfold TT; /-> ⊢ ContDiff ℝ ↑⊤ fun z => A (b * z 0) * B (z 1) * F (s * (rr ε z + z 2)) * G (s * (rr ε z - z 2)) -/ fun_prop
  --> i : Fin 4;  ε : ℝ;  z : E;  e : 0 < rr ε z  ⊢ LD i z (TT b s A B F G ε) (dT b s A B F G i ε z)
  · refine ((((((LD.coord 0).smul b).comp (hA.has _)).mul ((LD.coord 1).comp (hB.has _))).mul
      ((((LD.rho e).add (.coord 2)).smul s).comp (hF.has _))).mul ((((LD.rho e).sub (.coord 2)).smul s).comp (hG.has _))).eq ?_
    --> ⊢ ((deriv A (b * z 0) * (b * kd i 0) * B (z 1) + A (b * z 0) * (deriv B (z 1) * kd i 1)) * F (s * (rr ε z + z 2)) + A (b * z 0) * B (z 1) * (deriv F (s * (rr ε z + z 2)) * (s * (nn i ε z + kd i 2)))) * G (s * (rr ε z - z 2)) + A (b * z 0) * B (z 1) * F (s * (rr ε z + z 2)) * (deriv G (s * (rr ε z - z 2)) * (s * (nn i ε z - kd i 2))) = dT b s A B F G i ε z
    simp only [dT, TT]; /-> ⊢ … = b * kd i 0 * (deriv A (b * z 0) * B (z 1) * F (s * (rr ε z + z 2)) * G (s * (rr ε z - z 2))) + kd i 1 * (A (b * z 0) * deriv B (z 1) * F (s * (rr ε z + z 2)) * G (s * (rr ε z - z 2))) + s * (nn i ε z + kd i 2) * (A (b * z 0) * B (z 1) * deriv F (s * (rr ε z + z 2)) * G (s * (rr ε z - z 2))) + s * (nn i ε z - kd i 2) * (A (b * z 0) * B (z 1) * F (s * (rr ε z + z 2)) * deriv G (s * (rr ε z - z 2))) -/ ring
  --> i : Fin 4  ⊢ Rap (dT b s A B F G i)
  · exact ((((TT_rap hb hs hA.der hB hF hG).smul _).add ((TT_rap hb hs hA hB.der hF hG).smul _)).add
      (((Mod.const s).mul ((Mod.dir i).add (.const _))).rap (TT_rap hb hs hA hB hF.der hG))).add
      (((Mod.const s).mul ((Mod.dir i).sub (.const _))).rap (TT_rap hb hs hA hB hF hG.der))

def KK (e : ℕ) (F : ℝ → ℝ) (x : ℝ) : ℝ := -(4 * x * deriv (deriv F) x + (4 * e + 2) * deriv F x)

lemma TT_lap (hb : 0 < b) (hs : 0 < s) (hA : PE A) (hB : PE B) (hF : PE F) (hG : PE G) {e : ℕ} (he : e ≤ 1) :
    Lap (fun ε z => (s * z 3) ^ e * TT b s A B F G ε z) fun z => (s * z 3) ^ e *
      (rr 0 z * (b ^ 2 * TT b s (deriv (deriv A)) B F G 0 z + TT b s A (deriv (deriv B)) F G 0 z)
        - s / 2 * (TT b s A B (KK e F) G 0 z + TT b s A B F (KK e G) 0 z)) := by
  have T := TT_fam hb hs hA hB hF hG
  --> T : Fam (TT b s A B F G) (dT b s A B F G)
  have T1 := TT_fam hb hs hA.der hB hF hG
  --> T1 : Fam (TT b s (deriv A) B F G) (dT b s (deriv A) B F G)
  have T2 := TT_fam hb hs hA hB.der hF hG
  --> T2 : Fam (TT b s A (deriv B) F G) (dT b s A (deriv B) F G)
  have T3 := TT_fam hb hs hA hB hF.der hG
  --> T3 : Fam (TT b s A B (deriv F) G) (dT b s A B (deriv F) G)
  have T4 := TT_fam hb hs hA hB hF hG.der
  --> T4 : Fam (TT b s A B F (deriv G)) (dT b s A B F (deriv G))
  have Y : Mod fun _ z => (s * z 3) ^ e := ((Mod.const s).mul (.coord 3)).pow e
  --> Y : Mod fun x z => (s * z 3) ^ e
  have dY : ∀ i z, LD i z (fun z => (s * z 3) ^ e) (e * s * kd i 3) := fun i z =>
    (((LD.coord 3).smul s).comp (hasDerivAt_pow e _)).eq (by rw [show e - 1 = 0 by omega]; /-> i : Fin 4;  z : E  ⊢ ↑e * (s * z 3) ^ 0 * (s * kd i 3) = ↑e * s * kd i 3 -/ ring)
  have R := fun i => (Mod.rho.rap ((T.4 i).smul (2 * (e * s * kd i 3)))).add (Y.rap
    ((Mod.rho.rap (((((T1.4 i).smul (b * kd i 0)).add ((T2.4 i).smul (kd i 1))).add
      (((Mod.const s).mul ((Mod.dir i).add (.const (kd i 2)))).rap (T3.4 i))).add
      (((Mod.const s).mul ((Mod.dir i).sub (.const (kd i 2)))).rap (T4.4 i)))).add
      (((Mod.const (kd i 2 * kd i 2 + kd i 3 * kd i 3)).sub ((Mod.dir i).pow 2)).rap ((T3.3.add T4.3).smul s))))
  refine ⟨fun i ε z => e * s * kd i 3 * TT b s A B F G ε z + (s * z 3) ^ e * dT b s A B F G i ε z, _,
    ⟨fun ε p => ContDiff.mul (by fun_prop) (T.1 ε p), fun i ε z p => (dY i z).mul (T.2 i ε z p), Y.rap T.3,
      fun i => (T.3.smul _).add (Y.rap (T.4 i))⟩, R, fun i z p => ?_, fun z hz => ?_⟩
  --> i : Fin 4;  z : E;  p : 0 < rr 0 z  ⊢ (long)
  · have dn : LD i z (nn i 0) ((kd i 2 * kd i 2 + kd i 3 * kd i 3 - nn i 0 z ^ 2) / rr 0 z) := by
      refine ((((LD.coord 2).smul (kd i 2)).add ((LD.coord 3).smul (kd i 3))).mul ((LD.rho p).comp (hasDerivAt_inv p.ne'))).eq ?_
      --> ⊢ (kd i 2 * kd i 2 + kd i 3 * kd i 3) * (rr 0 z)⁻¹ + (kd i 2 * z 2 + kd i 3 * z 3) * (-(rr 0 z ^ 2)⁻¹ * nn i 0 z) = … / rr 0 z
      simp only [nn]; field_simp; /-> ⊢ (kd i 2 ^ 2 + kd i 3 ^ 2) * rr 0 z ^ 2 + -(kd i 2 * z 2 + kd i 3 * z 3) ^ 2 = (kd i 2 ^ 2 + kd i 3 ^ 2) * rr 0 z ^ 2 - (kd i 2 * z 2 + kd i 3 * z 3) ^ 2 -/ ring
    have d2 : LD i z (dT b s A B F G i 0) _ := ((((T1.2 i 0 z p).smul (b * kd i 0)).add ((T2.2 i 0 z p).smul (kd i 1))).add
      (((dn.add (.const (kd i 2))).smul s).mul (T3.2 i 0 z p))).add (((dn.sub (.const (kd i 2))).smul s).mul (T4.2 i 0 z p))
    refine (((T.2 i 0 z p).smul _).add ((dY i z).mul d2)).eq ?_
    field_simp; ring
  --> z : E;  hz : z 3 ≠ 0  ⊢ (long)
  · have p := rr_pos hz
    --> p : 0 < rr 0 z  ⊢ (long)
    obtain ⟨c, hc⟩ : ∃ c, z 2 = c * rr 0 z := ⟨z 2 / rr 0 z, by field_simp⟩
    obtain ⟨d, hd⟩ : ∃ c, z 3 = c * rr 0 z := ⟨z 3 / rr 0 z, by field_simp⟩
    have cd : c ^ 2 + d ^ 2 = 1 := by
      have := rr_sq z
      --> this : rr 0 z ^ 2 = z 2 ^ 2 + z 3 ^ 2
      rw [hc, hd] at this; field_simp at this; /-> this : 1 = c ^ 2 + d ^ 2 -/ linarith
    have n : ∀ i, nn i 0 z = kd i 2 * c + kd i 3 * d := fun i => by rw [nn, hc, hd]; /-> i : Fin 4  ⊢ (kd i 2 * (c * rr 0 z) + kd i 3 * (d * rr 0 z)) / rr 0 z = kd i 2 * c + kd i 3 * d -/ field_simp
    have k1 : TT b s A B (KK e F) G 0 z = -(4 * s * (rr 0 z + z 2) * TT b s A B (deriv (deriv F)) G 0 z
      + (4 * e + 2) * TT b s A B (deriv F) G 0 z) := by simp only [TT, KK]; /-> ⊢ A (b * z 0) * B (z 1) * -(4 * (s * (rr 0 z + z 2)) * deriv (deriv F) (s * (rr 0 z + z 2)) + (4 * ↑e + 2) * deriv F (s * (rr 0 z + z 2))) * G (s * (rr 0 z - z 2)) = -(4 * s * (rr 0 z + z 2) * (A (b * z 0) * B (z 1) * deriv (deriv F) (s * (rr 0 z + z 2)) * G (s * (rr 0 z - z 2))) + (4 * ↑e + 2) * (A (b * z 0) * B (z 1) * deriv F (s * (rr 0 z + z 2)) * G (s * (rr 0 z - z 2)))) -/ ring
    have k2 : TT b s A B F (KK e G) 0 z = -(4 * s * (rr 0 z - z 2) * TT b s A B F (deriv (deriv G)) 0 z
      + (4 * e + 2) * TT b s A B F (deriv G) 0 z) := by simp only [TT, KK]; /-> ⊢ A (b * z 0) * B (z 1) * F (s * (rr 0 z + z 2)) * -(4 * (s * (rr 0 z - z 2)) * deriv (deriv G) (s * (rr 0 z - z 2)) + (4 * ↑e + 2) * deriv G (s * (rr 0 z - z 2))) = -(4 * s * (rr 0 z - z 2) * (A (b * z 0) * B (z 1) * F (s * (rr 0 z + z 2)) * deriv (deriv G) (s * (rr 0 z - z 2))) + (4 * ↑e + 2) * (A (b * z 0) * B (z 1) * F (s * (rr 0 z + z 2)) * deriv G (s * (rr 0 z - z 2)))) -/ ring
    simp only [k1, k2, Fin.sum_univ_four, dT, n, hc, hd]
    simp only [kd, Fin.reduceEq, if_true, if_false]
    linear_combination (norm := skip) (s * (d * rr 0 z)) ^ e * (rr 0 z * s ^ 2 * (TT b s A B (deriv (deriv F)) G 0 z
      + 2 * TT b s A B (deriv F) (deriv G) 0 z + TT b s A B F (deriv (deriv G)) 0 z)
      - s * (TT b s A B (deriv F) G 0 z + TT b s A B F (deriv G) 0 z)) * cd
    interval_cases e <;> push_cast <;> ring

end QD
end

/-! # The residual of a finite series is a finite series -/
noncomputable section
namespace QD
open Finset

abbrev M2 := ℕ → ℕ → ℝ

/-- The bands of multiplication by a parabolic coordinate, and of its kinetic energy. -/
structure Bands where
  (J0 J1 K0 K1 K2 K3 : ℕ → ℝ)

def bands (κ s t : ℝ) (a : ℕ → ℝ) (e : ℕ) : Bands :=
  ⟨fun j => j0 a (2 * j + e), fun j => j1 a (2 * j + e), fun j => s ^ 2 * k0 1 t a (2 * j + e) + s * κ,
    fun j => s ^ 2 * k1 1 t a (2 * j + e), fun j => s ^ 2 * k2 1 t a (2 * j + e), fun j => s ^ 2 * k3 1 a (2 * j + e)⟩

def Xj (B : Bands) (c : M2) : M2 := fun j k => tri B.J0 B.J1 (c · k) j
def Xk (B : Bands) (c : M2) : M2 := fun j k => tri B.J0 B.J1 (c j) k
def Dm (B : Bands) (c : M2) : M2 := fun j k => (B.J0 j - B.J0 k) * c j k + band 1 B.J1 (c · k) j - band 1 B.J1 (c j) k
def Sm (B : Bands) (c : M2) : M2 := fun j k => (B.J0 j + B.J0 k) * c j k + band 1 B.J1 (c · k) j + band 1 B.J1 (c j) k
def off3 (B : Bands) (f : ℕ → ℝ) (j : ℕ) : ℝ := band 1 B.K1 f j + band 2 B.K2 f j + band 3 B.K3 f j
def Kn (B : Bands) (c : M2) : M2 := fun j k => (B.K0 j + B.K0 k) * c j k + off3 B (c · k) j + off3 B (c j) k
def W2 (B : Bands) (q4 qy : ℝ) (c g h : M2) : M2 := fun j k =>
  Sm B (fun j k => h j k + Dm B (Dm B fun j k => q4 * Dm B (Dm B c) j k + g j k) j k + qy * Xj B (Xk B c) j k) j k + Kn B c j k

def z0 (i : ℕ) : ℝ := j0 hs (2 * i)
def z1 (i : ℕ) : ℝ := j1 hs (2 * i)
def G0 (μ σ s : ℝ) (i : ℕ) : ℝ := 3 / (16 * μ * σ * s ^ 2) * z0 i - 1 / (8 * s ^ 2)
def G1 (μ σ s : ℝ) (i : ℕ) : ℝ := 3 / (16 * μ * σ * s ^ 2) * z1 i
def H0 (μ σ l : ℝ) (i : ℕ) : ℝ := σ * (4 * (i : ℝ) + 1) + 1 + μ / 2 - l - (1 / (2 * σ) + σ) * z0 i
  + (z0 i ^ 2 + z1 i ^ 2 + z1 (i + 1) ^ 2) / (8 * μ * σ ^ 2)
def H1 (μ σ : ℝ) (i : ℕ) : ℝ := z1 i * ((z0 i + z0 (i - 1)) / (8 * μ * σ ^ 2) - (1 / (2 * σ) + σ))
def H2 (μ σ : ℝ) (i : ℕ) : ℝ := z1 i * z1 (i - 1) / (8 * μ * σ ^ 2)

/-- The coefficients of `2 s r₁₂ (H - l) u`. -/
def WW (B : Bands) (μ σ s l : ℝ) (c : ℕ → M2) (i : ℕ) : M2 :=
  W2 B (1 / (128 * μ * s ^ 4)) (1 / s ^ 2) (c i) (fun j k => tri (G0 μ σ s) (G1 μ σ s) (c · j k) i)
    (fun j k => tri (H0 μ σ l) (H1 μ σ) (c · j k) i + band 2 (H2 μ σ) (c · j k) i)

lemma band_adj {s M : ℕ} {k c : ℕ → ℝ} (f : ℕ → ℝ) (hk : ∀ j < s, k j = 0) (hc : ∀ j, M ≤ j + s → c j = 0) :
    ∑ j ∈ range M, band s k c j * f j = ∑ j ∈ range M, c j * band s k f j := by
  have sh : ∀ g : ℕ → ℝ, (∀ j < s, g j = 0) → (∀ j, M ≤ j → g j = 0) → ∑ j ∈ range M, g j = ∑ j ∈ range M, g (j + s) := by
    intro g h1 h2
    --> g : ℕ → ℝ;  h1 : ∀ j < s, g j = 0;  h2 : ∀ (j : ℕ), M ≤ j → g j = 0
    have a := sum_range_add g M s
    --> a : ∑ x ∈ range (M + s), g x = ∑ x ∈ range M, g x + ∑ x ∈ range s, g (M + x)
    have b := sum_range_add g s M
    --> b : ∑ x ∈ range (s + M), g x = ∑ x ∈ range s, g x + ∑ x ∈ range M, g (s + x)
    rw [sum_eq_zero (s := range s) fun j _ => h2 _ (by omega)] at a
    --> a : ∑ x ∈ range (M + s), g x = ∑ x ∈ range M, g x + 0
    rw [sum_eq_zero (s := range s) fun j h => h1 _ (mem_range.1 h)] at b
    --> b : ∑ x ∈ range (s + M), g x = 0 + ∑ x ∈ range M, g (s + x)
    simp only [add_comm s] at b; /-> b : ∑ x ∈ range (M + s), g x = 0 + ∑ x ∈ range M, g (x + s) -/ linarith
  have a := sh (fun j => k j * c (j - s) * f j) (fun j h => by simp [hk j h]) (fun j h => by simp [hc (j - s) (by omega)])
  --> a : ∑ j ∈ range M, k j * c (j - s) * f j = ∑ j ∈ range M, k (j + s) * c (j + s - s) * f (j + s)
  have b := sh (fun j => c j * (k j * f (j - s))) (fun j h => by simp [hk j h]) (fun j h => by simp [hc j (by omega)])
  --> b : ∑ j ∈ range M, c j * (k j * f (j - s)) = ∑ j ∈ range M, c (j + s) * (k (j + s) * f (j + s - s))
  simp only [band, add_mul, mul_add, sum_add_distrib]
  --> ⊢ ∑ x ∈ range M, k x * c (x - s) * f x + ∑ x ∈ range M, k (x + s) * c (x + s) * f x = ∑ x ∈ range M, c x * (k x * f (x - s)) + ∑ x ∈ range M, c x * (k (x + s) * f (x + s))
  rw [a, b, ← sum_add_distrib, ← sum_add_distrib]
  --> ⊢ ∑ x ∈ range M, (k (x + s) * c (x + s - s) * f (x + s) + k (x + s) * c (x + s) * f x) = ∑ x ∈ range M, (c (x + s) * (k (x + s) * f (x + s - s)) + c x * (k (x + s) * f (x + s)))
  exact sum_congr rfl fun j _ => by simp only [Nat.add_sub_cancel]; /-> j : ℕ;  x✝ : j ∈ range M  ⊢ k (j + s) * c j * f (j + s) + k (j + s) * c (j + s) * f j = c (j + s) * (k (j + s) * f j) + c j * (k (j + s) * f (j + s)) -/ ring

lemma tri_adj {M : ℕ} {k c : ℕ → ℝ} (d f : ℕ → ℝ) (hk : ∀ j < 1, k j = 0) (hc : ∀ j, M ≤ j + 1 → c j = 0) :
    ∑ j ∈ range M, tri d k c j * f j = ∑ j ∈ range M, c j * tri d k f j := by
  simp only [tri, add_mul, mul_add, sum_add_distrib, band_adj f hk hc]
  --> ⊢ ∑ x ∈ range M, d x * c x * f x + ∑ j ∈ range M, c j * band 1 k f j = ∑ x ∈ range M, c x * (d x * f x) + ∑ j ∈ range M, c j * band 1 k f j
  congr 1; /-> ⊢ ∑ x ∈ range M, d x * c x * f x = ∑ x ∈ range M, c x * (d x * f x) -/ exact sum_congr rfl fun j _ => by ring

def Sup2 (c : M2) (n : ℕ) : Prop := ∀ j k, n ≤ j ∨ n ≤ k → c j k = 0

section
variable {B : Bands} {c g h : M2} {n m : ℕ}
lemma Sup2.mono (h : Sup2 c n) (hn : n ≤ m) : Sup2 c m := fun j k e => h j k (by omega)
lemma Sup2.add (h : Sup2 c n) (h' : Sup2 g m) : Sup2 (fun j k => c j k + g j k) (max n m) := fun j k e => by
  --> ⊢ (fun j k => c j k + g j k) j k = 0
  simp [h j k (by omega), h' j k (by omega)]
lemma Sup2.smul (h : Sup2 c n) (q : ℝ) : Sup2 (fun j k => q * c j k) n := fun j k e => by simp [h j k e]
lemma Sup2.xj (h : Sup2 c n) : Sup2 (Xj B c) (n + 1) := fun j k e => by
  --> ⊢ Xj B c j k = 0
  unfold Sup2 at h; /-> h : ∀ (j k : ℕ), n ≤ j ∨ n ≤ k → c j k = 0 -/ simp (disch := omega) [Xj, tri, band, h]
lemma Sup2.xk (h : Sup2 c n) : Sup2 (Xk B c) (n + 1) := fun j k e => by
  --> ⊢ Xk B c j k = 0
  unfold Sup2 at h; simp (disch := omega) [Xk, tri, band, h]
lemma Sup2.dm (h : Sup2 c n) : Sup2 (Dm B c) (n + 1) := fun j k e => by
  --> ⊢ Dm B c j k = 0
  unfold Sup2 at h; simp (disch := omega) [Dm, band, h]
lemma Sup2.sm (h : Sup2 c n) : Sup2 (Sm B c) (n + 1) := fun j k e => by
  --> ⊢ Sm B c j k = 0
  unfold Sup2 at h; simp (disch := omega) [Sm, band, h]
lemma Sup2.kn (h : Sup2 c n) : Sup2 (Kn B c) (n + 3) := fun j k e => by
  --> ⊢ Kn B c j k = 0
  unfold Sup2 at h; simp (disch := omega) [Kn, off3, band, h]
lemma Sup2.w2 (hc : Sup2 c n) (hg : Sup2 g n) (hh : Sup2 h n) (q4 qy : ℝ) : Sup2 (W2 B q4 qy c g h) (n + 5) :=
  (((hh.add ((hc.dm.dm.smul q4).add hg).dm.dm).add (hc.xk.xj.smul qy)).sm.add hc.kn).mono (by omega)
end

def ev2 (M : ℕ) (F G : ℕ → ℝ) (c : M2) : ℝ := ∑ j ∈ range M, ∑ k ∈ range M, c j k * (F j * G k)

structure Bands.Ok (B : Bands) : Prop where
  j1 : ∀ j < 1, B.J1 j = 0
  k1 : ∀ j < 1, B.K1 j = 0
  k2 : ∀ j < 2, B.K2 j = 0
  k3 : ∀ j < 3, B.K3 j = 0

section
variable {B : Bands} {c g h : M2} {n M : ℕ} {F G : ℕ → ℝ}
lemma ev2_j : ev2 M F G c = ∑ k ∈ range M, (∑ j ∈ range M, c j k * F j) * G k := by
  rw [ev2, sum_comm]; /-> ⊢ ∑ y ∈ range M, ∑ x ∈ range M, c x y * (F x * G y) = ∑ k ∈ range M, (∑ j ∈ range M, c j k * F j) * G k -/ simp only [sum_mul, mul_assoc]
lemma ev2_k : ev2 M F G c = ∑ j ∈ range M, (∑ k ∈ range M, c j k * G k) * F j := by
  simp only [ev2, sum_mul, mul_assoc, mul_comm (G _)]
lemma ev2_add : ev2 M F G (fun j k => c j k + g j k) = ev2 M F G c + ev2 M F G g := by
  simp only [ev2, add_mul, sum_add_distrib]
lemma ev2_smul (q : ℝ) : ev2 M F G (fun j k => q * c j k) = q * ev2 M F G c := by simp only [ev2, mul_sum, mul_assoc]

lemma ev2_W2 (ok : B.Ok) {x y : ℝ} (hF : ∀ j, tri B.J0 B.J1 F j = x * F j) (hG : ∀ j, tri B.J0 B.J1 G j = y * G j)
    (hc : Sup2 c n) (hg : Sup2 g n) (hh : Sup2 h n) (hn : n + 5 ≤ M) (q4 qy : ℝ) :
    ev2 M F G (W2 B q4 qy c g h) = (x + y) * ev2 M F G h + (x + y) * (x - y) ^ 2 * ev2 M F G g +
      ((x + y) * (q4 * (x - y) ^ 4 + qy * x * y) * ev2 M F G c
      + ev2 M (fun j => B.K0 j * F j + off3 B F j) G c + ev2 M F (fun j => B.K0 j * G j + off3 B G j) c) := by
  have xj : ∀ {c n}, Sup2 c n → n + 1 ≤ M → ev2 M F G (Xj B c) = x * ev2 M F G c := fun {c n} s l => by
    --> hc : Sup2 c✝ n✝;  hg : Sup2 g n✝;  hh : Sup2 h n✝;  hn : n✝ + 5 ≤ M;  s : Sup2 c n;  l : n + 1 ≤ M
    --> ⊢ ev2 M F G (Xj B c) = x * ev2 M F G c
    rw [ev2_j, ev2_j, mul_sum]; refine sum_congr rfl fun k _ => ?_
    --> k : ℕ;  x✝ : k ∈ range M
    --> ⊢ (∑ j ∈ range M, Xj B c j k * F j) * G k = x * ((∑ j ∈ range M, c j k * F j) * G k)
    simp only [Xj]; rw [tri_adj _ _ ok.j1 fun j e => s j k (by omega)]
    --> ⊢ (∑ j ∈ range M, c j k * tri B.J0 B.J1 F j) * G k = x * ((∑ j ∈ range M, c j k * F j) * G k)
    simp only [hF, sum_mul, mul_sum]; /-> ⊢ ∑ i ∈ range M, c i k * (x * F i) * G k = ∑ i ∈ range M, x * (c i k * F i * G k) -/ exact sum_congr rfl fun j _ => by ring
  have xk : ∀ {c n}, Sup2 c n → n + 1 ≤ M → ev2 M F G (Xk B c) = y * ev2 M F G c := fun {c n} s l => by
    --> hc : Sup2 c✝ n✝;  hg : Sup2 g n✝;  hh : Sup2 h n✝;  hn : n✝ + 5 ≤ M;  s : Sup2 c n;  l : n + 1 ≤ M
    --> ⊢ ev2 M F G (Xk B c) = y * ev2 M F G c
    rw [ev2_k, ev2_k, mul_sum]; refine sum_congr rfl fun k _ => ?_
    --> k : ℕ;  x✝ : k ∈ range M
    --> ⊢ (∑ k_1 ∈ range M, Xk B c k k_1 * G k_1) * F k = y * ((∑ k_1 ∈ range M, c k k_1 * G k_1) * F k)
    simp only [Xk]; rw [tri_adj _ _ ok.j1 fun j e => s k j (by omega)]
    --> ⊢ (∑ j ∈ range M, c k j * tri B.J0 B.J1 G j) * F k = y * ((∑ k_1 ∈ range M, c k k_1 * G k_1) * F k)
    simp only [hG, sum_mul, mul_sum]; /-> ⊢ ∑ i ∈ range M, c k i * (y * G i) * F k = ∑ i ∈ range M, y * (c k i * G i * F k) -/ exact sum_congr rfl fun j _ => by ring
  have dm : ∀ {c n}, Sup2 c n → n + 1 ≤ M → ev2 M F G (Dm B c) = (x - y) * ev2 M F G c := fun {c n} s l => by
    --> hc : Sup2 c✝ n✝;  hg : Sup2 g n✝;  hh : Sup2 h n✝;  hn : n✝ + 5 ≤ M;  s : Sup2 c n;  l : n + 1 ≤ M
    --> ⊢ ev2 M F G (Dm B c) = (x - y) * ev2 M F G c
    rw [show Dm B c = fun j k => Xj B c j k + -1 * Xk B c j k by ext j k; simp only [Dm, Xj, Xk, tri]; /-> j k : ℕ  ⊢ (B.J0 j - B.J0 k) * c j k + band 1 B.J1 (fun x => c x k) j - band 1 B.J1 (c j) k = B.J0 j * c j k + band 1 B.J1 (fun x => c x k) j + -1 * (B.J0 k * c j k + band 1 B.J1 (c j) k) -/ ring,
      ev2_add, ev2_smul, xj s l, xk s l]; /-> ⊢ x * ev2 M F G c + -1 * (y * ev2 M F G c) = (x - y) * ev2 M F G c -/ ring
  have sm : ∀ {c n}, Sup2 c n → n + 1 ≤ M → ev2 M F G (Sm B c) = (x + y) * ev2 M F G c := fun {c n} s l => by
    --> hc : Sup2 c✝ n✝;  hg : Sup2 g n✝;  hh : Sup2 h n✝;  hn : n✝ + 5 ≤ M;  s : Sup2 c n;  l : n + 1 ≤ M
    --> ⊢ ev2 M F G (Sm B c) = (x + y) * ev2 M F G c
    rw [show Sm B c = fun j k => Xj B c j k + Xk B c j k by ext j k; simp only [Sm, Xj, Xk, tri]; /-> j k : ℕ  ⊢ (B.J0 j + B.J0 k) * c j k + band 1 B.J1 (fun x => c x k) j + band 1 B.J1 (c j) k = B.J0 j * c j k + band 1 B.J1 (fun x => c x k) j + (B.J0 k * c j k + band 1 B.J1 (c j) k) -/ ring,
      ev2_add, xj s l, xk s l]; /-> ⊢ x * ev2 M F G c + y * ev2 M F G c = (x + y) * ev2 M F G c -/ ring
  have k1 : ∀ c f : ℕ → ℝ, (∀ j, n ≤ j → c j = 0) → ∑ j ∈ range M, (B.K0 j * c j + off3 B c j) * f j
      = ∑ j ∈ range M, c j * (B.K0 j * f j + off3 B f j) := fun c f s => by
    --> hc : Sup2 c✝ n;  c f : ℕ → ℝ;  s : ∀ (j : ℕ), n ≤ j → c j = 0
    --> ⊢ ∑ j ∈ range M, (B.K0 j * c j + off3 B c j) * f j = ∑ j ∈ range M, c j * (B.K0 j * f j + off3 B f j)
    simp only [off3, add_mul, mul_add, sum_add_distrib]
    --> ⊢ ∑ x ∈ range M, B.K0 x * c x * f x + (∑ x ∈ range M, band 1 B.K1 c x * f x + ∑ x ∈ range M, band 2 B.K2 c x * f x + ∑ x ∈ range M, band 3 B.K3 c x * f x) = ∑ x ∈ range M, c x * (B.K0 x * f x) + (∑ x ∈ range M, c x * band 1 B.K1 f x + ∑ x ∈ range M, c x * band 2 B.K2 f x + ∑ x ∈ range M, c x * band 3 B.K3 f x)
    rw [band_adj f ok.k1 fun j e => s j (by omega), band_adj f ok.k2 fun j e => s j (by omega),
      band_adj f ok.k3 fun j e => s j (by omega)]
    --> ⊢ ∑ x ∈ range M, B.K0 x * c x * f x + (∑ j ∈ range M, c j * band 1 B.K1 f j + ∑ j ∈ range M, c j * band 2 B.K2 f j + ∑ j ∈ range M, c j * band 3 B.K3 f j) = …
    congr 1; /-> ⊢ ∑ x ∈ range M, B.K0 x * c x * f x = ∑ x ∈ range M, c x * (B.K0 x * f x) -/ exact sum_congr rfl fun j _ => by ring
  have kn : ev2 M F G (Kn B c) = ev2 M (fun j => B.K0 j * F j + off3 B F j) G c + ev2 M F (fun j => B.K0 j * G j + off3 B G j) c := by
    rw [show Kn B c = fun j k => (B.K0 j * c j k + off3 B (c · k) j) + (B.K0 k * c j k + off3 B (c j) k) by
      ext j k; simp only [Kn]; ring, ev2_add]
    --> ⊢ ((ev2 M F G fun j k => B.K0 j * c j k + off3 B (fun x => c x k) j) + ev2 M F G fun j k => B.K0 k * c j k + off3 B (c j) k) = …
    congr 1
    --> ⊢ (ev2 M F G fun j k => B.K0 j * c j k + off3 B (fun x => c x k) j) = ev2 M (fun j => B.K0 j * F j + off3 B F j) G c
    · rw [ev2_j, ev2_j]; /-> ⊢ ∑ k ∈ range M, (∑ j ∈ range M, (B.K0 j * c j k + off3 B (fun x => c x k) j) * F j) * G k = ∑ k ∈ range M, (∑ j ∈ range M, c j k * (B.K0 j * F j + off3 B F j)) * G k -/ exact sum_congr rfl fun k _ => by rw [k1 (c · k) F fun j e => hc j k (.inl e)]
    --> ⊢ (ev2 M F G fun j k => B.K0 k * c j k + off3 B (c j) k) = ev2 M F (fun j => B.K0 j * G j + off3 B G j) c
    · rw [ev2_k, ev2_k]; /-> ⊢ ∑ j ∈ range M, (∑ k ∈ range M, (B.K0 k * c j k + off3 B (c j) k) * G k) * F j = ∑ j ∈ range M, (∑ k ∈ range M, c j k * (B.K0 k * G k + off3 B G k)) * F j -/ exact sum_congr rfl fun k _ => by rw [k1 (c k) G fun j e => hc k j (.inr e)]
  have s1 := ((hc.dm (B := B)).dm (B := B) |>.smul q4).add hg
  --> s1 : Sup2 (fun j k => q4 * Dm B (Dm B c) j k + g j k) (max (n + 1 + 1) n)
  unfold W2
  --> ⊢ (ev2 M F G fun j k => Sm B (fun j k => h j k + Dm B (Dm B fun j k => q4 * Dm B (Dm B c) j k + g j k) j k + qy * Xj B (Xk B c) j k) j k + Kn B c j k) = …
  rw [ev2_add, kn, sm ((hh.add s1.dm.dm).add (hc.xk.xj.smul qy)) (by omega), ev2_add, ev2_add, ev2_smul, dm s1.dm (by omega),
    dm s1 (by omega), ev2_add, ev2_smul, dm hc.dm (by omega), dm hc (by omega), xj hc.xk (by omega), xk hc (by omega)]
  --> ⊢ (x + y) * (ev2 M F G h + (x - y) * ((x - y) * (q4 * ((x - y) * ((x - y) * ev2 M F G c)) + ev2 M F G g)) + qy * (x * (y * ev2 M F G c))) + (… + …) = (x + y) * ev2 M F G h + (x + y) * (x - y) ^ 2 * ev2 M F G g + ((x + y) * (q4 * (x - y) ^ 4 + qy * x * y) * ev2 M F G c + ev2 M (fun j => B.K0 j * F j + off3 B F j) G c + ev2 M F (fun j => B.K0 j * G j + off3 B G j) c)
  ring
end

def bf (b s : ℝ) (e : ℕ) (F : ℕ → ℝ → ℝ) (i j k : ℕ) (ε : ℝ) (z : E) : ℝ :=
  (s * z 3) ^ e * TT b s (hf (2 * i)) (hf 0) (F j) (F k) ε z
def S3 (M : ℕ) (c d : ℕ → M2) : ℝ := ∑ i ∈ range M, ∑ j ∈ range M, ∑ k ∈ range M, c i j k * d i j k

variable {b s t : ℝ} {e : ℕ} {a : ℕ → ℝ} {F : ℕ → ℝ → ℝ}

lemma bf_orth (hb : 0 < b) (hs : 0 < s) (R : Rad t a e F) (M : ℕ) (c d : ℕ → M2) :
    Av (fun z => S3 M c (bf b s e F · · · 0 z) * S3 M d (bf b s e F · · · 0 z)) = S3 M c d / (b * s) := by
  have rap : ∀ i j k, Rap (bf b s e F i j k) := fun i j k =>
    (((Mod.const s).mul (.coord 3)).pow e).rap (TT_rap hb hs (hf_pe _) (hf_pe _) (R.pe j) (R.pe k))
  let f : ℕ × ℕ × ℕ → E → ℝ := fun p => bf b s e F p.1 p.2.1 p.2.2 0
  have int : ∀ p q, Integrable fun z => f p z * f q z / rr 0 z := fun p q => ((rap _ _ _).mul (rap _ _ _)).int
  have one : ∀ p q, ∫ z, f p z * f q z / rr 0 z = if p = q then 1 / (b * s) else 0 := by
    rintro ⟨i, j, k⟩ ⟨i', j', k'⟩
    --> i j k i' j' k' : ℕ
    --> ⊢ ∫ (z : E), f (i, j, k) z * f (i', j', k') z / rr 0 z = if (i, j, k) = (i', j', k') then 1 / (b * s) else 0
    have := int_four (fun x => hf (2 * i) (b * x) * hf (2 * i') (b * x)) (fun x => hf 0 x * hf 0 x)
      (fun x => x ^ e * (F j x * F j' x)) (fun x => x ^ e * (F k x * F k' x)) hs
    rw [Measure.integral_comp_mul_left (fun x => hf (2 * i) x * hf (2 * i') x), hf_orth, hf_orth, R.orth, R.orth] at this
    --> this : ∫ (z : E), hf (2 * i) (b * z 0) * hf (2 * i') (b * z 0) * (hf 0 (z 1) * hf 0 (z 1)) * ((s * (rr 0 z + z 2)) ^ e * (F j (s * (rr 0 z + z 2)) * F j' (s * (rr 0 z + z 2)))) * ((s * (rr 0 z - z 2)) ^ e * (F k (s * (rr 0 z - z 2)) * F k' (s * (rr 0 z - z 2)))) / rr 0 z = ((((|b⁻¹| • if 2 * i = 2 * i' then 1 else 0) * if 0 = 0 then 1 else 0) * if j = j' then 1 else 0) * if k = k' then 1 else 0) / s
    refine Eq.trans ?_ (this.trans ?_)
    --> ⊢ … = ∫ (z : E), hf (2 * i) (b * z 0) * hf (2 * i') (b * z 0) * (hf 0 (z 1) * hf 0 (z 1)) * ((s * (rr 0 z + z 2)) ^ e * (F j (s * (rr 0 z + z 2)) * F j' (s * (rr 0 z + z 2)))) * ((s * (rr 0 z - z 2)) ^ e * (F k (s * (rr 0 z - z 2)) * F k' (s * (rr 0 z - z 2)))) / rr 0 z
    · congr 1; ext z
      --> z : E
      --> ⊢ f (i, j, k) z * f (i', j', k') z / rr 0 z = hf (2 * i) (b * z 0) * hf (2 * i') (b * z 0) * (hf 0 (z 1) * hf 0 (z 1)) * ((s * (rr 0 z + z 2)) ^ e * (F j (s * (rr 0 z + z 2)) * F j' (s * (rr 0 z + z 2)))) * ((s * (rr 0 z - z 2)) ^ e * (F k (s * (rr 0 z - z 2)) * F k' (s * (rr 0 z - z 2)))) / rr 0 z
      have : (s * z 3) ^ e * (s * z 3) ^ e = (s * (rr 0 z + z 2)) ^ e * (s * (rr 0 z - z 2)) ^ e := by
        rw [← mul_pow, ← mul_pow]; congr 1; /-> ⊢ s * z 3 * (s * z 3) = s * (rr 0 z + z 2) * (s * (rr 0 z - z 2)) -/ linear_combination (-s ^ 2) * rr_sq z
      simp only [f, bf]; rw [mul_mul_mul_comm, this]; simp only [TT]; /-> ⊢ (s * (rr 0 z + z 2)) ^ e * (s * (rr 0 z - z 2)) ^ e * (hf (2 * i) (b * z 0) * hf 0 (z 1) * F j (s * (rr 0 z + z 2)) * F k (s * (rr 0 z - z 2)) * (hf (2 * i') (b * z 0) * hf 0 (z 1) * F j' (s * (rr 0 z + z 2)) * F k' (s * (rr 0 z - z 2)))) / rr 0 z = … -/ ring
    --> ⊢ ((((|b⁻¹| • if 2 * i = 2 * i' then 1 else 0) * if 0 = 0 then 1 else 0) * if j = j' then 1 else 0) * if k = k' then 1 else 0) / s = …
    · by_cases h1 : i = i' <;> by_cases h2 : j = j' <;> by_cases h3 : k = k' <;> simp [h1, h2, h3, abs_of_pos hb]; /-> h1 : i = i';  h2 : j = j';  h3 : k = k'  ⊢ b⁻¹ / s = s⁻¹ * b⁻¹ -/ ring
  have prod : ∀ c d, S3 M c d = ∑ p ∈ range M ×ˢ range M ×ˢ range M, c p.1 p.2.1 p.2.2 * d p.1 p.2.1 p.2.2 := by
    simp only [S3, sum_product, implies_true]
  simp only [Av, prod, sum_mul_sum, sum_div]
  --> ⊢ ∫ (z : E), ∑ x ∈ range M ×ˢ range M ×ˢ range M, ∑ i ∈ range M ×ˢ range M ×ˢ range M, c x.1 x.2.1 x.2.2 * bf b s e F x.1 x.2.1 x.2.2 0 z * (d i.1 i.2.1 i.2.2 * bf b s e F i.1 i.2.1 i.2.2 0 z) / rr 0 z = ∑ i ∈ range M ×ˢ range M ×ˢ range M, c i.1 i.2.1 i.2.2 * d i.1 i.2.1 i.2.2 / (b * s)
  have h : ∀ (p q : ℕ × ℕ × ℕ) z, c p.1 p.2.1 p.2.2 * bf b s e F p.1 p.2.1 p.2.2 0 z * (d q.1 q.2.1 q.2.2 * bf b s e F q.1 q.2.1 q.2.2 0 z) / rr 0 z
      = c p.1 p.2.1 p.2.2 * d q.1 q.2.1 q.2.2 * (f p z * f q z / rr 0 z) := fun p q z => by simp only [f]; /-> p q : ℕ × ℕ × ℕ;  z : E  ⊢ c p.1 p.2.1 p.2.2 * bf b s e F p.1 p.2.1 p.2.2 0 z * (d q.1 q.2.1 q.2.2 * bf b s e F q.1 q.2.1 q.2.2 0 z) / rr 0 z = c p.1 p.2.1 p.2.2 * d q.1 q.2.1 q.2.2 * (bf b s e F p.1 p.2.1 p.2.2 0 z * bf b s e F q.1 q.2.1 q.2.2 0 z / rr 0 z) -/ ring
  simp only [h]
  --> ⊢ ∫ (z : E), ∑ x ∈ range M ×ˢ range M ×ˢ range M, ∑ x_1 ∈ range M ×ˢ range M ×ˢ range M, c x.1 x.2.1 x.2.2 * d x_1.1 x_1.2.1 x_1.2.2 * (f x z * f x_1 z / rr 0 z) = …
  rw [integral_finsetSum _ fun p _ => integrable_finsetSum _ fun q _ => (int p q).const_mul _]
  --> ⊢ ∑ i ∈ range M ×ˢ range M ×ˢ range M, ∫ (a : E), ∑ i_1 ∈ range M ×ˢ range M ×ˢ range M, c i.1 i.2.1 i.2.2 * d i_1.1 i_1.2.1 i_1.2.2 * (f i a * f i_1 a / rr 0 a) ∂volume = …
  refine sum_congr rfl fun p hp => ?_
  --> p : ℕ × ℕ × ℕ;  hp : p ∈ range M ×ˢ range M ×ˢ range M
  --> ⊢ ∫ (a : E), ∑ i ∈ range M ×ˢ range M ×ˢ range M, c p.1 p.2.1 p.2.2 * d i.1 i.2.1 i.2.2 * (f p a * f i a / rr 0 a) ∂volume = c p.1 p.2.1 p.2.2 * d p.1 p.2.1 p.2.2 / (b * s)
  rw [integral_finsetSum _ fun q _ => (int p q).const_mul _]
  --> ⊢ ∑ i ∈ range M ×ˢ range M ×ˢ range M, ∫ (a : E), … ∂volume = …
  simp only [integral_const_mul, one, mul_ite, mul_zero, sum_ite_eq, if_pos hp]; /-> ⊢ c p.1 p.2.1 p.2.2 * d p.1 p.2.1 p.2.2 * (1 / (b * s)) = c p.1 p.2.1 p.2.2 * d p.1 p.2.1 p.2.2 / (b * s) -/ ring

lemma series_exact {μ : ℝ} (κ l : ℝ) (hμ : 0 < μ) (hb : 0 < b) (hs : 0 < s) {blk : ℕ} (h4 : blk < 4) (he : e = blk % 2)
    (a0 : a 0 = 0) (R : Rad t a e F) {c : ℕ → M2} {n : ℕ} (sym : ∀ i j k, c i k j = (-1) ^ (blk / 2) * c i j k)
    (sup : ∀ i, Sup2 (c i) n) (sup' : ∀ i j k, n ≤ i → c i j k = 0) :
    ∃ u du w, Trial μ κ l blk u du w ∧
      2 * b * s ^ 2 * Av (fun z => u 0 z * w 0 z) = S3 (n + 5) c (WW (bands κ s t a e) μ (b ^ 2) s l c) ∧
      2 * b * s ^ 2 * (2 * s) * Av (fun z => w 0 z * w 0 z)
        = S3 (n + 5) (WW (bands κ s t a e) μ (b ^ 2) s l c) (WW (bands κ s t a e) μ (b ^ 2) s l c) ∧
      2 * b * s ^ 2 * Av (fun z => rr 0 z * (u 0 z * u 0 z)) = S3 (n + 5) c fun i => Sm (bands κ s t a e) (c i) := by
  have e1 : e ≤ 1 := by omega
  generalize hM : n + 5 = M
  --> M : ℕ;  hM : n + 5 = M
  --> ⊢ ∃ u du w, Trial μ κ l blk u du w ∧ … = S3 M c … ∧ … = S3 M … … ∧ … = S3 M c fun i => Sm (bands κ s t a e) (c i)
  have L := Lap.sum (fun _ => 1) (fun i => Lap.sum (fun _ => 1) (fun j => Lap.sum (c i j) (fun k =>
    TT_lap hb hs (hf_pe (2 * i)) (hf_pe 0) (R.pe j) (R.pe k) e1) M) M) M
  simp only [one_mul] at L
  have sec : ∀ ε, Sec blk fun z => S3 M c (bf b s e F · · · ε z) := fun ε => by
    --> ε : ℝ  ⊢ Sec blk fun z => S3 M c fun x1 x2 x3 => bf b s e F x1 x2 x3 ε z
    refine ⟨fun z => ?_, fun z => ?_, fun z => ?_⟩
    --> z : E
    --> ⊢ (fun z => …) (flip 0 z) = (-1) ^ (blk / 4) * (fun z => S3 M c fun x1 x2 x3 => bf b s e F x1 x2 x3 ε z) z
    · simp [bf, TT, flip, rr, hf_neg, show blk / 4 = 0 by omega]
    --> z : E
    --> ⊢ (fun z => …) (flip 2 z) = (-1) ^ (blk / 2) * (fun z => S3 M c fun x1 x2 x3 => bf b s e F x1 x2 x3 ε z) z
    · simp only [S3, mul_sum]; refine sum_congr rfl fun i _ => ?_
      --> i : ℕ;  x✝ : i ∈ range M
      --> ⊢ ∑ x ∈ range M, ∑ x_1 ∈ range M, c i x x_1 * bf b s e F i x x_1 ε (flip 2 z) = ∑ x ∈ range M, ∑ i_1 ∈ range M, (-1) ^ (blk / 2) * (c i x i_1 * bf b s e F i x i_1 ε z)
      rw [sum_comm]; refine sum_congr rfl fun j _ => sum_congr rfl fun k _ => ?_
      --> j : ℕ;  x✝¹ : j ∈ range M;  k : ℕ;  x✝ : k ∈ range M
      --> ⊢ c i k j * bf b s e F i k j ε (flip 2 z) = (-1) ^ (blk / 2) * (c i j k * bf b s e F i j k ε z)
      rw [sym i j k]; simp [bf, TT, flip, rr, ← sub_eq_add_neg]; /-> ⊢ (-1) ^ (blk / 2) * c i j k * ((s * z 3) ^ e * (hf (2 * i) (b * z 0) * hf 0 (z 1) * F k (s * (√(z 2 ^ 2 + z 3 ^ 2 + ε) - z 2)) * F j (s * (√(z 2 ^ 2 + z 3 ^ 2 + ε) + z 2)))) = (-1) ^ (blk / 2) * (c i j k * ((s * z 3) ^ e * (hf (2 * i) (b * z 0) * hf 0 (z 1) * F j (s * (√(z 2 ^ 2 + z 3 ^ 2 + ε) + z 2)) * F k (s * (√(z 2 ^ 2 + z 3 ^ 2 + ε) - z 2))))) -/ ring
    --> z : E
    --> ⊢ (fun z => …) (flip 3 z) = (-1) ^ blk * (fun z => S3 M c fun x1 x2 x3 => bf b s e F x1 x2 x3 ε z) z
    · simp only [S3, mul_sum]; refine sum_congr rfl fun i _ => sum_congr rfl fun j _ => sum_congr rfl fun k _ => ?_
      --> i : ℕ;  x✝² : i ∈ range M;  j : ℕ;  x✝¹ : j ∈ range M;  k : ℕ;  x✝ : k ∈ range M
      --> ⊢ c i j k * bf b s e F i j k ε (flip 3 z) = (-1) ^ blk * (c i j k * bf b s e F i j k ε z)
      rw [neg_one_pow_eq_pow_mod_two, ← he]; simp [bf, TT, flip, rr]; rw [neg_pow]; /-> ⊢ c i j k * ((-1) ^ e * (s * z 3) ^ e * (hf (2 * i) (b * z 0) * hf 0 (z 1) * F j (s * (√(z 2 ^ 2 + z 3 ^ 2 + ε) + z 2)) * F k (s * (√(z 2 ^ 2 + z 3 ^ 2 + ε) - z 2)))) = (-1) ^ e * (c i j k * ((s * z 3) ^ e * (hf (2 * i) (b * z 0) * hf 0 (z 1) * F j (s * (√(z 2 ^ 2 + z 3 ^ 2 + ε) + z 2)) * F k (s * (√(z 2 ^ 2 + z 3 ^ 2 + ε) - z 2))))) -/ ring
  obtain ⟨du, w, T, hw⟩ := L.trial sec μ κ l
  --> du : Fin 4 → ℝ → E → ℝ;  w : ℝ → E → ℝ
  --> T : Trial μ κ l blk (fun ε z => ∑ x ∈ range M, ∑ x_1 ∈ range M, ∑ n ∈ range M, c x x_1 n * ((s * z 3) ^ e * TT b s (hf (2 * x)) (hf 0) (F x_1) (F n) ε z)) du w
  set B := bands κ s t a e with hB
  --> ⊢ ∃ u du w, Trial μ κ l blk u du w ∧ … = S3 M c (WW B μ (b ^ 2) s l c) ∧ … = S3 M (WW B μ (b ^ 2) s l c) (WW B μ (b ^ 2) s l c) ∧ … = S3 M c fun i => Sm B (c i)
  have ok : B.Ok := by
    obtain ⟨h0, h1, h2, h3⟩ := band_zero a0 e1 1 t
    --> h0 : ∀ j < 1, j1 a (2 * j + e) = 0;  h1 : ∀ j < 1, k1 1 t a (2 * j + e) = 0
    --> h2 : ∀ j < 2, k2 1 t a (2 * j + e) = 0;  h3 : ∀ j < 3, k3 1 a (2 * j + e) = 0
    exact ⟨h0, fun j h => by simp [hB, bands, h1 j h], fun j h => by simp [hB, bands, h2 j h], fun j h => by simp [hB, bands, h3 j h]⟩
  have pos : ∀ z : E, z 3 ≠ 0 → 0 < s * (rr 0 z + z 2) ∧ 0 < s * (rr 0 z - z 2) := fun z hz => by
    --> z : E;  hz : z 3 ≠ 0  ⊢ 0 < s * (rr 0 z + z 2) ∧ 0 < s * (rr 0 z - z 2)
    have := rr_sq z; have := rr_nonneg 0 z
    --> this✝ : rr 0 z ^ 2 = z 2 ^ 2 + z 3 ^ 2;  this : 0 ≤ rr 0 z
    have : 0 < z 3 ^ 2 := by positivity
    exact ⟨mul_pos hs (by nlinarith), mul_pos hs (by nlinarith)⟩
  have split : ∀ (d : ℕ → M2) z, S3 M d (bf b s e F · · · 0 z) = (s * z 3) ^ e * hf 0 (z 1) * ∑ i ∈ range M,
      ev2 M (F · (s * (rr 0 z + z 2))) (F · (s * (rr 0 z - z 2))) (d i) * hf (2 * i) (b * z 0) := fun d z => by
    --> d : ℕ → M2;  z : E
    --> ⊢ (S3 M d fun x1 x2 x3 => bf b s e F x1 x2 x3 0 z) = (s * z 3) ^ e * hf 0 (z 1) * ∑ i ∈ range M, ev2 M (fun x => F x (s * (rr 0 z + z 2))) (fun x => F x (s * (rr 0 z - z 2))) (d i) * hf (2 * i) (b * z 0)
    simp only [S3, ev2, mul_sum, sum_mul]
    --> ⊢ ∑ x ∈ range M, ∑ x_1 ∈ range M, ∑ x_2 ∈ range M, d x x_1 x_2 * bf b s e F x x_1 x_2 0 z = ∑ x ∈ range M, ∑ x_1 ∈ range M, ∑ i ∈ range M, (s * z 3) ^ e * hf 0 (z 1) * (d x x_1 i * (F x_1 (s * (rr 0 z + z 2)) * F i (s * (rr 0 z - z 2))) * hf (2 * x) (b * z 0))
    exact sum_congr rfl fun i _ => sum_congr rfl fun j _ => sum_congr rfl fun k _ => by simp only [bf, TT]; /-> i : ℕ;  x✝² : i ∈ range M;  j : ℕ;  x✝¹ : j ∈ range M;  k : ℕ;  x✝ : k ∈ range M  ⊢ d i j k * ((s * z 3) ^ e * (hf (2 * i) (b * z 0) * hf 0 (z 1) * F j (s * (rr 0 z + z 2)) * F k (s * (rr 0 z - z 2)))) = (s * z 3) ^ e * hf 0 (z 1) * (d i j k * (F j (s * (rr 0 z + z 2)) * F k (s * (rr 0 z - z 2))) * hf (2 * i) (b * z 0)) -/ ring
  have hr : ∀ z : E, z 3 ≠ 0 → S3 M (fun i => Sm B (c i)) (bf b s e F · · · 0 z) = 2 * s * rr 0 z * S3 M c (bf b s e F · · · 0 z) := by
    intro z hz
    --> z : E;  hz : z 3 ≠ 0
    have z2 : Sup2 (fun _ _ => 0) n := fun _ _ _ => rfl
    --> z2 : Sup2 (fun x x_1 => 0) n
    have : ∀ i, Sm B (c i) = W2 B 0 0 (fun _ _ => 0) (fun _ _ => 0) (c i) := fun i => by
      --> i : ℕ  ⊢ Sm B (c i) = W2 B 0 0 (fun x x_1 => 0) (fun x x_1 => 0) (c i)
      ext j k; /-> j k : ℕ  ⊢ Sm B (c i) j k = W2 B 0 0 (fun x x_1 => 0) (fun x x_1 => 0) (c i) j k -/ simp [W2, Dm, Kn, off3, band]
    --> this : ∀ (i : ℕ), Sm B (c i) = W2 B 0 0 (fun x x_1 => 0) (fun x x_1 => 0) (c i)
    simp only [split, this, ev2_W2 ok (R.mul _ (pos z hz).1) (R.mul _ (pos z hz).2) z2 z2 (sup _) hM.le, mul_sum]
    have e0 : ∀ F G, ev2 M F G (fun _ _ => 0) = 0 := by simp [ev2]
    --> e0 : ∀ (F G : ℕ → ℝ), (ev2 M F G fun x x_1 => 0) = 0  ⊢ (long)
    exact sum_congr rfl fun i _ => by simp only [e0]; /-> i : ℕ;  x✝ : i ∈ range M  ⊢ (long) -/ ring
  have hW : ∀ z : E, z 3 ≠ 0 → S3 M (WW B μ (b ^ 2) s l c) (bf b s e F · · · 0 z) = 2 * s * w 0 z := by
    intro z hz
    --> z : E;  hz : z 3 ≠ 0
    obtain ⟨p1, p2⟩ := pos z hz
    --> p1 : 0 < s * (rr 0 z + z 2);  p2 : 0 < s * (rr 0 z - z 2)
    have hK : ∀ x, 0 < x → ∀ j, B.K0 j * F j x + off3 B (F · x) j = s ^ 2 * KK e (F j) x + s * κ * F j x := fun x hx j => by
      --> x : ℝ;  hx : 0 < x;  j : ℕ
      --> ⊢ B.K0 j * F j x + off3 B (fun x_1 => F x_1 x) j = s ^ 2 * KK e (F j) x + s * κ * F j x
      rw [KK, ← R.kin x hx]; simp only [hB, bands, off3, kinOp, tri, band]; ring
    have z10 : z1 0 = 0 := by simp [z1, j1]
    have hZ : ∀ i, tri z0 z1 (fun i => hf (2 * i) (b * z 0)) i = (b * z 0) ^ 2 * hf (2 * i) (b * z 0) := hf_xi _
    have C0 : ∀ F G i, n ≤ i → ev2 M F G (c i) = 0 := fun F G i h => by simp [ev2, sup' i _ _ h]
    have sg : ∀ F G, ∑ i ∈ range M, ev2 M F G (fun j k => tri (G0 μ (b ^ 2) s) (G1 μ (b ^ 2) s) (c · j k) i) * hf (2 * i) (b * z 0)
        = ∑ i ∈ range M, ev2 M F G (c i) * ((3 / (16 * μ * b ^ 2 * s ^ 2) * (b * z 0) ^ 2 - 1 / (8 * s ^ 2)) * hf (2 * i) (b * z 0)) := by
      intro F G
      --> R : Rad t a e F✝;  sec : ∀ (ε : ℝ), Sec blk fun z => S3 M c fun x1 x2 x3 => bf b s e F✝ x1 x2 x3 ε z
      --> T : Trial μ κ l blk (fun ε z => ∑ x ∈ range M, ∑ x_1 ∈ range M, ∑ n ∈ range M, c x x_1 n * ((s * z 3) ^ e * TT b s (hf (2 * x)) (hf 0) (F✝ x_1) (F✝ n) ε z)) du w
      --> split : ∀ (d : ℕ → M2) (z : E), (S3 M d fun x1 x2 x3 => bf b s e F✝ x1 x2 x3 0 z) = (s * z 3) ^ e * hf 0 (z 1) * ∑ i ∈ range M, ev2 M (fun x => F✝ x (s * (rr 0 z + z 2))) (fun x => F✝ x (s * (rr 0 z - z 2))) (d i) * hf (2 * i) (b * z 0)
      --> hr : ∀ (z : E), z 3 ≠ 0 → (S3 M (fun i => Sm B (c i)) fun x1 x2 x3 => bf b s e F✝ x1 x2 x3 0 z) = 2 * s * rr 0 z * S3 M c fun x1 x2 x3 => bf b s e F✝ x1 x2 x3 0 z
      --> hK : ∀ (x : ℝ), 0 < x → ∀ (j : ℕ), B.K0 j * F✝ j x + off3 B (fun x_1 => F✝ x_1 x) j = s ^ 2 * KK e (F✝ j) x + s * κ * F✝ j x
      --> F G : ℕ → ℝ
      refine Eq.trans ?_ ((tri_adj (k := G1 μ (b ^ 2) s) (c := fun i => ev2 M F G (c i)) (G0 μ (b ^ 2) s) (fun i => hf (2 * i) (b * z 0))
        (by simp [G1, z10]) fun i (h : M ≤ _) => C0 F G i (by omega)).trans (sum_congr rfl fun i _ => ?_))
      --> ⊢ … = ∑ j ∈ range M, tri (G0 μ (b ^ 2) s) (G1 μ (b ^ 2) s) (fun i => ev2 M F G (c i)) j * hf (2 * j) (b * z 0)
      · simp only [tri, band, ev2_add, ev2_smul]
      --> i : ℕ;  x✝ : i ∈ range M
      --> ⊢ ev2 M F G (c i) * tri (G0 μ (b ^ 2) s) (G1 μ (b ^ 2) s) (fun i => hf (2 * i) (b * z 0)) i = …
      · have := hZ i
        --> this : tri z0 z1 (fun i => hf (2 * i) (b * z 0)) i = (b * z 0) ^ 2 * hf (2 * i) (b * z 0)
        congr 1; simp only [tri, band, G0, G1] at this ⊢; /-> this : z0 i * hf (2 * i) (b * z 0) + (z1 i * hf (2 * (i - 1)) (b * z 0) + z1 (i + 1) * hf (2 * (i + 1)) (b * z 0)) = …  ⊢ (3 / (16 * μ * b ^ 2 * s ^ 2) * z0 i - 1 / (8 * s ^ 2)) * hf (2 * i) (b * z 0) + (3 / (16 * μ * b ^ 2 * s ^ 2) * z1 i * hf (2 * (i - 1)) (b * z 0) + 3 / (16 * μ * b ^ 2 * s ^ 2) * z1 (i + 1) * hf (2 * (i + 1)) (b * z 0)) = … * hf (2 * i) (b * z 0) -/ linear_combination 3 / (16 * μ * b ^ 2 * s ^ 2) * this
    have sh : ∀ F G, ∑ i ∈ range M, ev2 M F G (fun j k => tri (H0 μ (b ^ 2) l) (H1 μ (b ^ 2)) (c · j k) i + band 2 (H2 μ (b ^ 2)) (c · j k) i) * hf (2 * i) (b * z 0)
        = ∑ i ∈ range M, ev2 M F G (c i) * ((b ^ 2 * (4 * i + 1) + 1 + μ / 2 - l - (1 / (2 * b ^ 2) + b ^ 2) * (b * z 0) ^ 2
          + (b * z 0) ^ 4 / (8 * μ * b ^ 4)) * hf (2 * i) (b * z 0)) := by
      intro F G
      --> R : Rad t a e F✝;  sec : ∀ (ε : ℝ), Sec blk fun z => S3 M c fun x1 x2 x3 => bf b s e F✝ x1 x2 x3 ε z
      --> T : Trial μ κ l blk (fun ε z => ∑ x ∈ range M, ∑ x_1 ∈ range M, ∑ n ∈ range M, c x x_1 n * ((s * z 3) ^ e * TT b s (hf (2 * x)) (hf 0) (F✝ x_1) (F✝ n) ε z)) du w
      --> split : ∀ (d : ℕ → M2) (z : E), (S3 M d fun x1 x2 x3 => bf b s e F✝ x1 x2 x3 0 z) = (s * z 3) ^ e * hf 0 (z 1) * ∑ i ∈ range M, ev2 M (fun x => F✝ x (s * (rr 0 z + z 2))) (fun x => F✝ x (s * (rr 0 z - z 2))) (d i) * hf (2 * i) (b * z 0)
      --> hr : ∀ (z : E), z 3 ≠ 0 → (S3 M (fun i => Sm B (c i)) fun x1 x2 x3 => bf b s e F✝ x1 x2 x3 0 z) = 2 * s * rr 0 z * S3 M c fun x1 x2 x3 => bf b s e F✝ x1 x2 x3 0 z
      --> hK : ∀ (x : ℝ), 0 < x → ∀ (j : ℕ), B.K0 j * F✝ j x + off3 B (fun x_1 => F✝ x_1 x) j = s ^ 2 * KK e (F✝ j) x + s * κ * F✝ j x
      --> F G : ℕ → ℝ
      have t1 := tri_adj (k := H1 μ (b ^ 2)) (c := fun i => ev2 M F G (c i)) (H0 μ (b ^ 2) l) (fun i => hf (2 * i) (b * z 0))
        (by simp [H1, z10]) fun i (h : M ≤ _) => C0 F G i (by omega)
      --> t1 : ∑ j ∈ range M, tri (H0 μ (b ^ 2) l) (H1 μ (b ^ 2)) (fun i => ev2 M F G (c i)) j * hf (2 * j) (b * z 0) = ∑ j ∈ range M, ev2 M F G (c j) * tri (H0 μ (b ^ 2) l) (H1 μ (b ^ 2)) (fun i => hf (2 * i) (b * z 0)) j
      have t2 := band_adj (s := 2) (k := H2 μ (b ^ 2)) (c := fun i => ev2 M F G (c i)) (fun i => hf (2 * i) (b * z 0))
        (fun j h => by interval_cases j <;> simp [H2, z10]) fun i (h : M ≤ _) => C0 F G i (by omega)
      --> t2 : ∑ j ∈ range M, band 2 (H2 μ (b ^ 2)) (fun i => ev2 M F G (c i)) j * hf (2 * j) (b * z 0) = ∑ j ∈ range M, ev2 M F G (c j) * band 2 (H2 μ (b ^ 2)) (fun i => hf (2 * i) (b * z 0)) j
      have t3 := congrArg₂ (· + ·) t1 t2
      --> t3 : ∑ j ∈ range M, tri (H0 μ (b ^ 2) l) (H1 μ (b ^ 2)) (fun i => ev2 M F G (c i)) j * hf (2 * j) (b * z 0) + ∑ j ∈ range M, band 2 (H2 μ (b ^ 2)) (fun i => ev2 M F G (c i)) j * hf (2 * j) (b * z 0) = ∑ j ∈ range M, ev2 M F G (c j) * tri (H0 μ (b ^ 2) l) (H1 μ (b ^ 2)) (fun i => hf (2 * i) (b * z 0)) j + ∑ j ∈ range M, ev2 M F G (c j) * band 2 (H2 μ (b ^ 2)) (fun i => hf (2 * i) (b * z 0)) j
      simp only [← sum_add_distrib, ← add_mul, ← mul_add] at t3
      --> t3 : ∑ x ∈ range M, (tri (H0 μ (b ^ 2) l) (H1 μ (b ^ 2)) (fun i => ev2 M F G (c i)) x + band 2 (H2 μ (b ^ 2)) (fun i => ev2 M F G (c i)) x) * hf (2 * x) (b * z 0) = ∑ x ∈ range M, ev2 M F G (c x) * (tri (H0 μ (b ^ 2) l) (H1 μ (b ^ 2)) (fun i => hf (2 * i) (b * z 0)) x + band 2 (H2 μ (b ^ 2)) (fun i => hf (2 * i) (b * z 0)) x)
      refine Eq.trans ?_ (t3.trans (sum_congr rfl fun i _ => ?_))
      --> ⊢ … = ∑ x ∈ range M, (tri (H0 μ (b ^ 2) l) (H1 μ (b ^ 2)) (fun i => ev2 M F G (c i)) x + band 2 (H2 μ (b ^ 2)) (fun i => ev2 M F G (c i)) x) * hf (2 * x) (b * z 0)
      · simp only [tri, band, ev2_add, ev2_smul]
      --> i : ℕ;  x✝ : i ∈ range M
      --> ⊢ ev2 M F G (c i) * (tri (H0 μ (b ^ 2) l) (H1 μ (b ^ 2)) (fun i => hf (2 * i) (b * z 0)) i + band 2 (H2 μ (b ^ 2)) (fun i => hf (2 * i) (b * z 0)) i) = …
      · congr 1
        --> ⊢ … + … = … * hf (2 * i) (b * z 0)
        have h0 := hZ i; have h1 := hZ (i + 1); have h2 := hZ (i - 1)
        --> h0 : tri z0 z1 (fun i => hf (2 * i) (b * z 0)) i = (b * z 0) ^ 2 * hf (2 * i) (b * z 0)
        --> h1 : tri z0 z1 (fun i => hf (2 * i) (b * z 0)) (i + 1) = (b * z 0) ^ 2 * hf (2 * (i + 1)) (b * z 0)
        --> h2 : tri z0 z1 (fun i => hf (2 * i) (b * z 0)) (i - 1) = (b * z 0) ^ 2 * hf (2 * (i - 1)) (b * z 0)
        linear_combination (norm := skip) ((z0 i + (b * z 0) ^ 2) / (8 * μ * b ^ 4) - (1 / (2 * b ^ 2) + b ^ 2)) * h0
          + z1 (i + 1) / (8 * μ * b ^ 4) * h1 + z1 i / (8 * μ * b ^ 4) * h2
        rcases i with _ | i <;> simp only [tri, band, H0, H1, H2] <;>
          simp only [Nat.add_sub_cancel, Nat.reduceAdd, Nat.reduceSub, Nat.reduceSubDiff, z10, Nat.add_assoc] <;> ring
    have e2 := fun i => ev2_W2 (g := fun j k => tri (G0 μ (b ^ 2) s) (G1 μ (b ^ 2) s) (c · j k) i)
      (h := fun j k => tri (H0 μ (b ^ 2) l) (H1 μ (b ^ 2)) (c · j k) i + band 2 (H2 μ (b ^ 2)) (c · j k) i)
      ok (R.mul _ p1) (R.mul _ p2) (sup i) (fun j k h => by simp [tri, band, sup _ j k h]) (fun j k h => by simp [tri, band, sup _ j k h]) hM.le
    have lin : ∀ (x y : ℝ) (f g h A : ℕ → ℝ), ∑ i ∈ range M, (x * f i + y * g i + h i) * A i
        = x * ∑ i ∈ range M, f i * A i + y * ∑ i ∈ range M, g i * A i + ∑ i ∈ range M, h i * A i := by
      intros; /-> ⊢ ∑ i ∈ range M, (x✝ * f✝ i + y✝ * g✝ i + h✝ i) * A✝ i = x✝ * ∑ i ∈ range M, f✝ i * A✝ i + y✝ * ∑ i ∈ range M, g✝ i * A✝ i + ∑ i ∈ range M, h✝ i * A✝ i -/ simp only [add_mul, sum_add_distrib, mul_sum, mul_assoc]
    rw [split, hw z hz]
    simp only [WW, e2]
    rw [lin, sg, sh]
    simp only [hK _ p1, hK _ p2, ev2, mul_sum, sum_mul, ← sum_add_distrib, ← sum_sub_distrib]
    refine sum_congr rfl fun i _ => sum_congr rfl fun j _ => sum_congr rfl fun k _ => ?_
    --> i : ℕ;  x✝² : i ∈ range M;  j : ℕ;  x✝¹ : j ∈ range M;  k : ℕ;  x✝ : k ∈ range M  ⊢ (long)
    simp only [TT, hf_deriv2, VV, show z 3 ^ 2 = rr 0 z ^ 2 - z 2 ^ 2 by rw [rr_sq]; /-> ⊢ z 3 ^ 2 = z 2 ^ 2 + z 3 ^ 2 - z 2 ^ 2 -/ ring]
    generalize F j (s * (rr 0 z + z 2)) = f1; generalize F k (s * (rr 0 z - z 2)) = f2
    --> f1 f2 : ℝ  ⊢ (long)
    generalize KK e (F j) (s * (rr 0 z + z 2)) = f3; generalize KK e (F k) (s * (rr 0 z - z 2)) = f4
    --> f3 f4 : ℝ  ⊢ (long)
    generalize hf (2 * i) (b * z 0) = f5; generalize (s * z 3) ^ e = f6
    --> f5 f6 : ℝ  ⊢ (long)
    push_cast; field_simp; ring
  have fin : ∀ (f : E → ℝ) (q : ℝ) (c d : ℕ → M2), (∀ z : E, z 3 ≠ 0 → q * f z = S3 M c (bf b s e F · · · 0 z) * S3 M d (bf b s e F · · · 0 z)) →
      b * s * q * Av f = S3 M c d := fun f q c d h => by
    --> sym : ∀ (i j k : ℕ), c✝ i k j = (-1) ^ (blk / 2) * c✝ i j k;  sup : ∀ (i : ℕ), Sup2 (c✝ i) n
    --> sup' : ∀ (i j k : ℕ), n ≤ i → c✝ i j k = 0
    --> sec : ∀ (ε : ℝ), Sec blk fun z => S3 M c✝ fun x1 x2 x3 => bf b s e F x1 x2 x3 ε z
    --> T : Trial μ κ l blk (fun ε z => ∑ x ∈ range M, ∑ x_1 ∈ range M, ∑ n ∈ range M, c✝ x x_1 n * …) du w
    --> hr : ∀ (z : E), z 3 ≠ 0 → (S3 M (fun i => Sm B (c✝ i)) …) = 2 * s * rr 0 z * S3 M c✝ …
    --> hW : ∀ (z : E), z 3 ≠ 0 → (S3 M (WW B μ (b ^ 2) s l c✝) fun x1 x2 x3 => bf b s e F x1 x2 x3 0 z) = 2 * s * w 0 z
    --> f : E → ℝ;  q : ℝ;  d : ℕ → M2
    --> h : ∀ (z : E), z 3 ≠ 0 → q * f z = (S3 M c fun x1 x2 x3 => bf b s e F x1 x2 x3 0 z) * S3 M d fun x1 x2 x3 => bf b s e F x1 x2 x3 0 z
    --> ⊢ b * s * q * Av f = S3 M c d
    have : q * Av f = S3 M c d / (b * s) := by
      rw [← bf_orth hb hs R, Av, ← integral_const_mul]
      --> ⊢ ∫ (a : E), q * (f a / rr 0 a) = Av fun z => (S3 M c fun x1 x2 x3 => bf b s e F x1 x2 x3 0 z) * S3 M d fun x1 x2 x3 => bf b s e F x1 x2 x3 0 z
      refine integral_congr_ae ?_
      --> ⊢ (fun a => q * (f a / rr 0 a)) =ᵐ[volume] fun z => (fun z => …) z / rr 0 z
      filter_upwards [ae_ne 3] with z hz
      --> z : E;  hz : z 3 ≠ 0  ⊢ q * (f z / rr 0 z) = (… * …) / rr 0 z
      rw [← h z hz]; /-> ⊢ q * (f z / rr 0 z) = q * f z / rr 0 z -/ ring
    rw [mul_assoc, this]; /-> ⊢ b * s * (S3 M c d / (b * s)) = S3 M c d -/ field_simp
  refine ⟨fun ε z => S3 M c (bf b s e F · · · ε z), du, w, T, ?_, ?_, ?_⟩
  --> ⊢ (2 * b * s ^ 2 * Av fun z => (fun ε z => S3 M c fun x1 x2 x3 => bf b s e F x1 x2 x3 ε z) 0 z * w 0 z) = S3 M c (WW B μ (b ^ 2) s l c)
  · rw [show 2 * b * s ^ 2 = b * s * (2 * s) by ring]; /-> ⊢ (b * s * (2 * s) * …) = S3 M c (WW B μ (b ^ 2) s l c) -/ exact fin _ _ _ _ fun z hz => by rw [hW z hz]; /-> z : E;  hz : z 3 ≠ 0  ⊢ 2 * s * (… * w 0 z) = (S3 M c fun x1 x2 x3 => bf b s e F x1 x2 x3 0 z) * (2 * s * w 0 z) -/ ring
  --> ⊢ (2 * b * s ^ 2 * (2 * s) * Av fun z => w 0 z * w 0 z) = S3 M (WW B μ (b ^ 2) s l c) (WW B μ (b ^ 2) s l c)
  · rw [show 2 * b * s ^ 2 * (2 * s) = b * s * (2 * s) ^ 2 by ring]; /-> ⊢ (b * s * (2 * s) ^ 2 * Av fun z => w 0 z * w 0 z) = S3 M (WW B μ (b ^ 2) s l c) (WW B μ (b ^ 2) s l c) -/ exact fin _ _ _ _ fun z hz => by rw [hW z hz]; /-> z : E;  hz : z 3 ≠ 0  ⊢ (2 * s) ^ 2 * (w 0 z * w 0 z) = 2 * s * w 0 z * (2 * s * w 0 z) -/ ring
  --> ⊢ (2 * b * s ^ 2 * Av fun z => rr 0 z * ((fun ε z => S3 M c fun x1 x2 x3 => bf b s e F x1 x2 x3 ε z) 0 z * (fun ε z => S3 M c fun x1 x2 x3 => bf b s e F x1 x2 x3 ε z) 0 z)) = S3 M c fun i => Sm B (c i)
  · rw [show 2 * b * s ^ 2 = b * s * (2 * s) by ring]; /-> ⊢ (b * s * (2 * s) * …) = S3 M c fun i => Sm B (c i) -/ exact fin _ _ _ _ fun z hz => by rw [hr z hz]; /-> z : E;  hz : z 3 ≠ 0  ⊢ 2 * s * (rr 0 z * …) = (S3 M c fun x1 x2 x3 => bf b s e F x1 x2 x3 0 z) * (2 * s * rr 0 z * S3 M c fun x1 x2 x3 => bf b s e F x1 x2 x3 0 z) -/ ring

/-! Freud's coefficients are known only to within `η`. -/

structure Close (η B x y : ℝ) : Prop where
  pos : 0 ≤ η
  left : |x| ≤ B
  right : |y| ≤ B
  near : |x - y| ≤ η * B

section
variable {η A B x y x' y' : ℝ}
lemma Close.same (h : 0 ≤ η) (hx : |x| ≤ B) : Close η B x x :=
  ⟨h, hx, hx, by simpa using mul_nonneg h ((abs_nonneg _).trans hx)⟩
lemma Close.mono (h : Close η A x y) (l : A ≤ B) : Close η B x y :=
  ⟨h.1, h.2.trans l, h.3.trans l, h.4.trans (mul_le_mul_of_nonneg_left l h.1)⟩
lemma Close.add (h : Close η A x y) (k : Close η B x' y') : Close η (A + B) (x + x') (y + y') :=
  ⟨h.1, (abs_add_le _ _).trans (add_le_add h.2 k.2), (abs_add_le _ _).trans (add_le_add h.3 k.3), by
    --> ⊢ |x + x' - (y + y')| ≤ η * (A + B)
    rw [add_sub_add_comm, mul_add]; /-> ⊢ |x - y + (x' - y')| ≤ η * A + η * B -/ exact (abs_add_le _ _).trans (add_le_add h.4 k.4)⟩
lemma Close.neg (h : Close η A x y) : Close η A (-x) (-y) :=
  ⟨h.1, by simpa using h.2, by simpa using h.3, by rw [neg_sub_neg, abs_sub_comm]; /-> ⊢ |x - y| ≤ η * A -/ exact h.4⟩
lemma Close.sub (h : Close η A x y) (k : Close η B x' y') : Close η (A + B) (x - x') (y - y') := h.add k.neg
lemma Close.mul (h : Close η A x y) (k : Close η B x' y') : Close η (2 * A * B) (x * x') (y * y') := by
  have a := (abs_nonneg _).trans h.2
  --> a : 0 ≤ A
  have b := (abs_nonneg _).trans k.2
  --> b : 0 ≤ B
  have := h.1
  --> this : 0 ≤ η
  have := mul_nonneg a b
  --> this : 0 ≤ A * B
  refine ⟨h.1, ?_, ?_, ?_⟩
  --> ⊢ |x * x'| ≤ 2 * A * B
  · grw [abs_mul, h.2, k.2]; /-> ⊢ A * B ≤ 2 * A * B -/ linarith
  --> ⊢ |y * y'| ≤ 2 * A * B
  · grw [abs_mul, h.3, k.3]; linarith
  --> ⊢ |x * x' - y * y'| ≤ η * (2 * A * B)
  · grw [show x * x' - y * y' = (x - y) * x' + y * (x' - y') by ring, abs_add_le, abs_mul, abs_mul, h.4, k.2, h.3, k.4]; /-> ⊢ η * A * B + A * (η * B) ≤ η * (2 * A * B) -/ linarith
lemma Close.sq (h : Close η A x y) : Close η (2 * A * A) (x ^ 2) (y ^ 2) := by simpa only [pow_two] using h.mul h
lemma Close.half (h : Close η A x y) : Close η A (x / 2) (y / 2) :=
  (h.mul (.same h.1 (le_refl |2⁻¹|))).mono (by rw [abs_of_pos (by norm_num)]; /-> ⊢ 2 * A * 2⁻¹ ≤ A -/ linarith)
lemma Close.ofBand {s j : ℕ} {k k' f f' : ℕ → ℝ} (hk : ∀ i ≤ j + s, Close η A (k i) (k' i)) (hf : ∀ i ≤ j + s, Close η B (f i) (f' i)) :
    Close η (4 * A * B) (band s k f j) (band s k' f' j) :=
  (((hk j (by omega)).mul (hf (j - s) (by omega))).add ((hk _ le_rfl).mul (hf _ le_rfl))).mono (by linarith)
end

lemma series {μ σ η : ℝ} (κ l : ℝ) (hμ : 0 < μ) (hσ : 0 < σ) (hs : 0 < s) {blk : ℕ} (h4 : blk < 4) {p} (S : Sys 1 t a p)
    {c : ℕ → M2} {n : ℕ} (sym : ∀ i j k, c i k j = (-1) ^ (blk / 2) * c i j k)
    (sup : ∀ i, Sup2 (c i) n) (sup' : ∀ i j k, n ≤ i → c i j k = 0) (small : ∀ i j k, |c i j k| ≤ 1)
    {a' : ℕ → ℝ} (ha : ∀ m < 2 * n + 30, Close η 8 (a m) (a' m))
    (b1 : |t| ≤ 64 ∧ |s ^ 2| ≤ 100000000 ∧ |s * κ| ≤ 100000000 ∧ |1 / (128 * μ * s ^ 4)| ≤ 1000 ∧ |1 / s ^ 2| ≤ 100000000)
    (b2 : ∀ i < n + 10, |G0 μ σ s i| ≤ 100000000 ∧ |G1 μ σ s i| ≤ 100000000 ∧ |H0 μ σ l i| ≤ 100000000 ∧
      |H1 μ σ i| ≤ 100000000 ∧ |H2 μ σ i| ≤ 100000000) :
    ∃ u du w C, 0 < C ∧ Trial μ κ l blk u du w ∧
      |C * Av (fun z => u 0 z * w 0 z) - S3 (n + 5) c (WW (bands κ s t a' (blk % 2)) μ σ s l c)| ≤ (n + 5 : ℕ) ^ 3 * η * 10 ^ 41 ∧
      |C * (2 * s) * Av (fun z => w 0 z * w 0 z) - S3 (n + 5) (WW (bands κ s t a' (blk % 2)) μ σ s l c)
        (WW (bands κ s t a' (blk % 2)) μ σ s l c)| ≤ (n + 5 : ℕ) ^ 3 * η * 10 ^ 41 ∧
      |C * Av (fun z => rr 0 z * (u 0 z * u 0 z)) - S3 (n + 5) c fun i => Sm (bands κ s t a' (blk % 2)) (c i)|
        ≤ (n + 5 : ℕ) ^ 3 * η * 10 ^ 41 := by
  have e1 : blk % 2 ≤ 1 := by omega
  obtain ⟨F, R⟩ := S.rad e1
  --> F : ℕ → ℝ → ℝ;  R : Rad t a (blk % 2) F
  obtain ⟨u, du, w, T, r1, r2, r3⟩ := series_exact κ l hμ (Real.sqrt_pos.2 hσ) hs h4 rfl S.a0 R sym sup sup'
  --> u : ℝ → E → ℝ;  du : Fin 4 → ℝ → E → ℝ;  w : ℝ → E → ℝ;  T : Trial μ κ l blk u du w
  --> r1 : (2 * √σ * s ^ 2 * Av fun z => u 0 z * w 0 z) = S3 (n + 5) c (WW (bands κ s t a (blk % 2)) μ (√σ ^ 2) s l c)
  --> r2 : (2 * √σ * s ^ 2 * (2 * s) * Av fun z => w 0 z * w 0 z) = S3 (n + 5) (WW (bands κ s t a (blk % 2)) μ (√σ ^ 2) s l c) (WW (bands κ s t a (blk % 2)) μ (√σ ^ 2) s l c)
  --> r3 : (2 * √σ * s ^ 2 * Av fun z => rr 0 z * (u 0 z * u 0 z)) = S3 (n + 5) c fun i => Sm (bands κ s t a (blk % 2)) (c i)
  refine ⟨u, du, w, 2 * √σ * s ^ 2, by positivity, T, ?_⟩
  --> ⊢ |(2 * √σ * s ^ 2 * Av fun z => u 0 z * w 0 z) - …| ≤ ↑(n + 5) ^ 3 * η * 10 ^ 41 ∧ |(2 * √σ * s ^ 2 * (2 * s) * Av fun z => w 0 z * w 0 z) - …| ≤ ↑(n + 5) ^ 3 * η * 10 ^ 41 ∧ |(2 * √σ * s ^ 2 * …) - …| ≤ ↑(n + 5) ^ 3 * η * 10 ^ 41
  rw [r1, r2, r3, Real.sq_sqrt hσ.le]
  --> ⊢ |S3 (n + 5) c (WW (bands κ s t a (blk % 2)) μ σ s l c) - …| ≤ ↑(n + 5) ^ 3 * η * 10 ^ 41 ∧ |S3 (n + 5) (WW (bands κ s t a (blk % 2)) μ σ s l c) (WW (bands κ s t a (blk % 2)) μ σ s l c) - …| ≤ ↑(n + 5) ^ 3 * η * 10 ^ 41 ∧ |(S3 (n + 5) c fun i => Sm (bands κ s t a (blk % 2)) (c i)) - …| ≤ ↑(n + 5) ^ 3 * η * 10 ^ 41
  clear r1 r2 r3 T R
  generalize blk % 2 = e at e1
  --> e : ℕ;  e1 : e ≤ 1  ⊢ (long)
  have η0 := (ha 0 (by omega)).1
  --> η0 : 0 ≤ η  ⊢ (long)
  have cd : ∀ m < 2 * n + 29, Close η 10000 (dd 1 t a m) (dd 1 t a' m) := fun m h => by
    --> m : ℕ;  h : m < 2 * n + 29  ⊢ Close η 10000 (dd 1 t a m) (dd 1 t a' m)
    simp only [dd, one_mul]
    --> ⊢ Close η 10000 (a m * (a (m - 1) ^ 2 + a m ^ 2 + a (m + 1) ^ 2 + t) / 2) (a' m * (a' (m - 1) ^ 2 + a' m ^ 2 + a' (m + 1) ^ 2 + t) / 2)
    exact ((ha m (by omega)).mul ((((ha _ (by omega)).sq.add (ha _ (by omega)).sq).add (ha _ (by omega)).sq).add (.same η0 b1.1))).half.mono (by norm_num)
  have ce : ∀ m < 2 * n + 29, Close η 10000 (ee 1 a m) (ee 1 a' m) := fun m h => by
    --> m : ℕ;  h : m < 2 * n + 29  ⊢ Close η 10000 (ee 1 a m) (ee 1 a' m)
    simp only [ee, one_mul]
    --> ⊢ Close η 10000 (a m * a (m - 1) * a (m - 2) / 2) (a' m * a' (m - 1) * a' (m - 2) / 2)
    exact (((ha m (by omega)).mul (ha _ (by omega))).mul (ha _ (by omega))).half.mono (by norm_num)
  set B := bands κ s t a e
  --> ⊢ |S3 (n + 5) c (WW B μ σ s l c) - S3 (n + 5) c (WW (bands κ s t a' e) μ σ s l c)| ≤ ↑(n + 5) ^ 3 * η * 10 ^ 41 ∧ |S3 (n + 5) (WW B μ σ s l c) (WW B μ σ s l c) - S3 (n + 5) (WW (bands κ s t a' e) μ σ s l c) (WW (bands κ s t a' e) μ σ s l c)| ≤ ↑(n + 5) ^ 3 * η * 10 ^ 41 ∧ |(S3 (n + 5) c fun i => Sm B (c i)) - S3 (n + 5) c fun i => Sm (bands κ s t a' e) (c i)| ≤ ↑(n + 5) ^ 3 * η * 10 ^ 41
  set B' := bands κ s t a' e
  --> ⊢ |S3 (n + 5) c (WW B μ σ s l c) - S3 (n + 5) c (WW B' μ σ s l c)| ≤ ↑(n + 5) ^ 3 * η * 10 ^ 41 ∧ |… - S3 (n + 5) (WW B' μ σ s l c) (WW B' μ σ s l c)| ≤ ↑(n + 5) ^ 3 * η * 10 ^ 41 ∧ |(S3 (n + 5) c fun i => Sm B (c i)) - S3 (n + 5) c fun i => Sm B' (c i)| ≤ ↑(n + 5) ^ 3 * η * 10 ^ 41
  have s2 := Close.same η0 b1.2.1
  --> s2 : Close η 100000000 (s ^ 2) (s ^ 2)
  have J0 : ∀ j ≤ n + 11, Close η 256 (B.J0 j) (B'.J0 j) := fun j h => ((ha _ (by omega)).sq.add (ha _ (by omega)).sq).mono (by norm_num)
  have J1 : ∀ j ≤ n + 11, Close η 128 (B.J1 j) (B'.J1 j) := fun j h => ((ha _ (by omega)).mul (ha _ (by omega))).mono (by norm_num)
  have K0 : ∀ j ≤ n + 11, Close η 2e17 (B.K0 j) (B'.K0 j) := fun j h => ((s2.mul ((((cd _ (by omega)).sq.add (ce _ (by omega)).sq).add
    (cd _ (by omega)).sq).add (ce _ (by omega)).sq)).add (.same η0 b1.2.2.1)).mono (by norm_num)
  have K1 : ∀ j ≤ n + 11, Close η 2e17 (B.K1 j) (B'.K1 j) := fun j h => (s2.mul ((((ce _ (by omega)).mul (cd _ (by omega))).add
    ((cd _ (by omega)).mul (ce _ (by omega)))).sub ((cd _ (by omega)).mul (cd _ (by omega))))).mono (by norm_num)
  have K2 : ∀ j ≤ n + 11, Close η 2e17 (B.K2 j) (B'.K2 j) := fun j h => (s2.mul (((cd _ (by omega)).mul (ce _ (by omega))).add
    ((ce _ (by omega)).mul (cd _ (by omega)))).neg).mono (by norm_num)
  have K3 : ∀ j ≤ n + 11, Close η 2e17 (B.K3 j) (B'.K3 j) := fun j h => (s2.mul ((ce _ (by omega)).mul (ce _ (by omega))).neg).mono (by norm_num)
  clear_value B B'
  let P (A : ℝ) (L : ℕ) (f f' : M2) : Prop := ∀ j ≤ n + L, ∀ k ≤ n + L, Close η A (f j k) (f' j k)
  have bj : ∀ {A L f f'}, L ≤ 10 → P A (L + 1) f f' → P (512 * A) L (fun j k => band 1 B.J1 (f · k) j) (fun j k => band 1 B'.J1 (f' · k) j) :=
    fun l h j hj k hk => (Close.ofBand (fun i _ => J1 i (by omega)) fun i _ => h i (by omega) k (by omega)).mono (by norm_num)
  have bk : ∀ {A L f f'}, L ≤ 10 → P A (L + 1) f f' → P (512 * A) L (fun j k => band 1 B.J1 (f j) k) (fun j k => band 1 B'.J1 (f' j) k) :=
    fun l h j hj k hk => (Close.ofBand (fun i _ => J1 i (by omega)) fun i _ => h j (by omega) i (by omega)).mono (by norm_num)
  have ops : ∀ {A f f'} L, L ≤ 10 → P A (L + 1) f f' → P (2048 * A) L (Dm B f) (Dm B' f') ∧ P (2048 * A) L (Sm B f) (Sm B' f') ∧
      P (1024 * A) L (Xj B f) (Xj B' f') ∧ P (1024 * A) L (Xk B f) (Xk B' f') := by
    intro A f f' L l h
    --> b2 : ∀ i < n + 10, |G0 μ σ s i| ≤ 100000000 ∧ |G1 μ σ s i| ≤ 100000000 ∧ |H0 μ σ l✝ i| ≤ 100000000 ∧ …
    --> A : ℝ;  f f' : M2;  L : ℕ;  l : L ≤ 10;  h : P A (L + 1) f f'
    refine ⟨?_, ?_, ?_, ?_⟩ <;> intro j hj k hk <;> have x := J0 j (by omega) <;> have y := J0 k (by omega) <;>
      have z := h j (by omega) k (by omega) <;> have u := bj l h j hj k hk <;> have v := bk l h j hj k hk
    --> j : ℕ;  hj : j ≤ n + L;  k : ℕ;  hk : k ≤ n + L;  x : Close η 256 (B.J0 j) (B'.J0 j)
    --> y : Close η 256 (B.J0 k) (B'.J0 k);  z : Close η A (f j k) (f' j k)
    --> u : Close η (512 * A) ((fun j k => band 1 B.J1 (fun x => f x k) j) j k) ((fun j k => band 1 B'.J1 (fun x => f' x k) j) j k)
    --> v : Close η (512 * A) ((fun j k => band 1 B.J1 (f j) k) j k) ((fun j k => band 1 B'.J1 (f' j) k) j k)
    --> ⊢ Close η (2048 * A) (Dm B f j k) (Dm B' f' j k)
    exacts [((((x.sub y).mul z).add u).sub v).mono (by linarith), ((((x.add y).mul z).add u).add v).mono (by linarith),
      ((x.mul z).add u).mono (by linarith), ((y.mul z).add v).mono (by linarith)]
  have cc := fun i j k => Close.same η0 (small i j k)
  --> cc : ∀ (i j k : ℕ), Close η 1 (c i j k) (c i j k)
  have pc : ∀ i L, P 1 L (c i) (c i) := fun i L j _ k _ => cc i j k
  have cw : ∀ i < n + 5, P 1e20 5 (WW B μ σ s l c i) (WW B' μ σ s l c i) := by
    intro i hi j hj k hk
    --> i : ℕ;  hi : i < n + 5;  j : ℕ;  hj : j ≤ n + 5;  k : ℕ;  hk : k ≤ n + 5
    --> ⊢ Close η 1e20 (WW B μ σ s l c i j k) (WW B' μ σ s l c i j k)
    have g := fun j k => ((Close.same η0 (b2 i (by omega)).1).mul (cc i j k)).add
      (Close.ofBand (s := 1) (j := i) (fun m _ => .same η0 (b2 m (by omega)).2.1) fun m _ => cc m j k)
    --> g : ∀ (j k : ℕ), Close η (2 * 100000000 * 1 + 4 * 100000000 * 1) (G0 μ σ s i * c i j k + band 1 (G1 μ σ s) (fun m => c m j k) i) (G0 μ σ s i * c i j k + band 1 (G1 μ σ s) (fun m => c m j k) i)
    have h := fun j k => (((Close.same η0 (b2 i (by omega)).2.2.1).mul (cc i j k)).add
      (Close.ofBand (s := 1) (j := i) (fun m _ => .same η0 (b2 m (by omega)).2.2.2.1) fun m _ => cc m j k)).add
      (Close.ofBand (s := 2) (j := i) (fun m _ => .same η0 (b2 m (by omega)).2.2.2.2) fun m _ => cc m j k)
    --> h : ∀ (j k : ℕ), Close η (2 * 100000000 * 1 + 4 * 100000000 * 1 + 4 * 100000000 * 1) (H0 μ σ l i * c i j k + band 1 (H1 μ σ) (fun m => c m j k) i + band 2 (H2 μ σ) (fun m => c m j k) i) (H0 μ σ l i * c i j k + band 1 (H1 μ σ) (fun m => c m j k) i + band 2 (H2 μ σ) (fun m => c m j k) i)
    have d2 := (ops 8 (by omega) (ops 9 (by omega) (pc i _)).1).1
    --> d2 : P (2048 * (2048 * 1)) 8 (Dm B (Dm B (c i))) (Dm B' (Dm B' (c i)))
    have d4 := (ops 6 (by omega) (ops 7 (by omega) fun j hj k hk => ((Close.same η0 b1.2.2.2.1).mul (d2 j hj k hk)).add (g j k)).1).1
    --> d4 : P (2048 * (2048 * (2 * 1000 * (2048 * (2048 * 1)) + (2 * 100000000 * 1 + 4 * 100000000 * 1)))) 6 (Dm B (Dm B fun j k => 1 / (128 * μ * s ^ 4) * Dm B (Dm B (c i)) j k + (G0 μ σ s i * c i j k + band 1 (G1 μ σ s) (fun m => c m j k) i))) (Dm B' (Dm B' fun j k => 1 / (128 * μ * s ^ 4) * Dm B' (Dm B' (c i)) j k + (G0 μ σ s i * c i j k + band 1 (G1 μ σ s) (fun m => c m j k) i)))
    have y2 := (ops 6 (by omega) (ops 7 (by omega) (pc i _)).2.2.2).2.2.1
    --> y2 : P (1024 * (1024 * 1)) 6 (Xj B (Xk B (c i))) (Xj B' (Xk B' (c i)))
    have r := (ops 5 (by omega) fun j hj k hk => ((h j k).add (d4 j hj k hk)).add ((Close.same η0 b1.2.2.2.2).mul (y2 j hj k hk))).2.1
    have o : ∀ f : ℕ → ℝ, (∀ m, Close η 1 (f m) (f m)) → ∀ j ≤ n + 5, Close η 3e18 (off3 B f j) (off3 B' f j) := fun f h j hj =>
      (((Close.ofBand (fun m _ => K1 m (by omega)) fun m _ => h m).add (Close.ofBand (fun m _ => K2 m (by omega)) fun m _ => h m)).add
        (Close.ofBand (fun m _ => K3 m (by omega)) fun m _ => h m)).mono (by norm_num)
    exact ((r j hj k hk).add (((((K0 j (by omega)).add (K0 k (by omega))).mul (cc i j k)).add (o _ (cc i · k) j hj)).add (o _ (cc i j) k hk))).mono (by norm_num)
  have fin : ∀ f f' g g' : ℕ → M2, (∀ i < n + 5, P 1e20 5 (f i) (f' i)) → (∀ i < n + 5, P 1e20 5 (g i) (g' i)) →
      |S3 (n + 5) f g - S3 (n + 5) f' g'| ≤ (n + 5 : ℕ) ^ 3 * η * 10 ^ 41 := by
    intro f f' g g' hf hg
    --> f f' g g' : ℕ → M2;  hf : ∀ i < n + 5, P 1e20 5 (f i) (f' i);  hg : ∀ i < n + 5, P 1e20 5 (g i) (g' i)
    have one : ∀ (h : ℕ → ℝ) (A : ℝ), (∀ i < n + 5, |h i| ≤ A) → |∑ i ∈ range (n + 5), h i| ≤ (n + 5 : ℕ) * A := fun h A l =>
      (abs_sum_le_sum_abs _ _).trans ((sum_le_sum fun i hi => l i (mem_range.1 hi)).trans (by simp))
    simp only [S3, ← sum_sub_distrib]
    --> ⊢ |∑ x ∈ range (n + 5), ∑ x_1 ∈ range (n + 5), ∑ x_2 ∈ range (n + 5), (f x x_1 x_2 * g x x_1 x_2 - f' x x_1 x_2 * g' x x_1 x_2)| ≤ ↑(n + 5) ^ 3 * η * 10 ^ 41
    exact (one _ _ fun i hi => one _ _ fun j hj => one _ _ fun k hk =>
      (((hf i hi j hj.le k hk.le).mul (hg i hi j hj.le k hk.le)).mono (B := 10 ^ 41) (by norm_num)).4).trans_eq (by ring)
  have pc' : ∀ i < n + 5, P 1e20 5 (c i) (c i) := fun i _ j _ k _ => (cc i j k).mono (by norm_num)
  exact ⟨fin _ _ _ _ pc' cw, fin _ _ _ _ cw cw, fin _ _ _ _ pc' fun i _ j hj k hk => ((ops 5 (by omega) (pc i _)).2.1 j hj k hk).mono (by norm_num)⟩

end QD
end

/-! # Expansions in Hermite functions -/
noncomputable section
namespace QD
open Finset Function

section
variable {f g : E → ℝ}
lemma R0.mul (h : R0 f) (h' : R0 g) : R0 fun z => f z * g z := Rap.mul h h'
lemma R0.add (h : R0 f) (h' : R0 g) : R0 fun z => f z + g z := Rap.add h h'
lemma R0.smul (h : R0 f) (c : ℝ) : R0 fun z => c * f z := Rap.smul h c
lemma Mod.r0 (h : Mod fun _ z => f z) (h' : R0 g) : R0 fun z => f z * g z := h.rap h'
lemma R0.sum {f : Fin 4 → E → ℝ} (h : ∀ i, R0 (f i)) : R0 fun z => ∑ i, f i z := Rap.sum (f := fun i _ z => f i z) h
lemma R0.int' (h : R0 f) : Integrable f := Rap.int' (f := fun _ z => f z) h
end

def HH (n : Fin 4 → ℕ) (z : E) : ℝ := ∏ i, hf (n i) (z i)
@[fun_prop] lemma HH_cont (n) : Continuous (HH n) := by unfold HH; /-> ⊢ Continuous fun z => ∏ i, hf (n i) (z i) -/ fun_prop

lemma HH_rap (n) : R0 (HH n) := by
  refine ⟨fun k => ⟨fun _ => (HH_cont n).measurable, fun _ _ => continuousAt_const, ?_⟩⟩
  --> k : ℝ  ⊢ ∃ C, 0 ≤ C ∧ ∀ (ε : ℝ), 0 ≤ ε → ε ≤ 1 → ∀ (z : E), |HH n z| ≤ C * Real.exp (k * ‖z‖)
  choose C h0 h using fun i => (hf_pe (n i)).decay (-|k|)
  --> C : Fin 4 → ℝ;  h0 : ∀ (i : Fin 4), 0 ≤ C i
  --> h : ∀ (i : Fin 4) (x : ℝ), |hf (n i) x| ≤ C i * Real.exp (-|k| * |x|)
  have p : 0 ≤ ∏ i, C i := prod_nonneg fun i _ => h0 i
  refine ⟨∏ i, C i, p, fun _ _ _ z => ?_⟩
  --> x✝¹ : 0 ≤ x✝²;  x✝ : x✝² ≤ 1;  z : E  ⊢ |HH n z| ≤ (∏ i, C i) * Real.exp (k * ‖z‖)
  have N : ‖z‖ ≤ ∑ i, |z i| := (pi_norm_le_iff_of_nonneg (by positivity)).2 fun i =>
    single_le_sum (f := fun i => |z i|) (fun _ _ => abs_nonneg _) (mem_univ i)
  rw [HH, abs_prod]
  --> ⊢ ∏ x, |hf (n x) (z x)| ≤ (∏ i, C i) * Real.exp (k * ‖z‖)
  refine (prod_le_prod (fun _ _ => abs_nonneg _) fun i _ => h i (z i)).trans ?_
  --> ⊢ ∏ i, C i * Real.exp (-|k| * |z i|) ≤ (∏ i, C i) * Real.exp (k * ‖z‖)
  rw [prod_mul_distrib, ← Real.exp_sum, ← mul_sum]
  --> ⊢ (∏ x, C x) * Real.exp (-|k| * ∑ i, |z i|) ≤ (∏ i, C i) * Real.exp (k * ‖z‖)
  gcongr _ * Real.exp ?_; /-> ⊢ -|k| * ∑ i, |z i| ≤ k * ‖z‖ -/ nlinarith [neg_abs_le k, norm_nonneg z, abs_nonneg k]

lemma HH_orth (n m) : ∫ z, HH n z * HH m z = if n = m then 1 else 0 := by
  simp only [HH, ← prod_mul_distrib]
  --> ⊢ ∫ (z : E), ∏ x, hf (n x) (z x) * hf (m x) (z x) = if n = m then 1 else 0
  rw [integral_fintype_prod_volume_eq_prod fun i x => hf (n i) x * hf (m i) x]
  --> ⊢ ∏ i, ∫ (x : ℝ), hf (n i) x * hf (m i) x = if n = m then 1 else 0
  simp [hf_orth, prod_boole, funext_iff]

lemma HH_split (n : Fin 4 → ℕ) (i : Fin 4) (k : ℕ) (z : E) :
    HH (update n i k) z = hf k (z i) * ∏ j : Fin 3, hf (n (i.succAbove j)) (z (i.succAbove j)) := by
  rw [HH, Fin.prod_univ_succAbove _ i]; /-> ⊢ hf (update n i k i) (z i) * ∏ i_1, hf (update n i k (i.succAbove i_1)) (z (i.succAbove i_1)) = … -/ simp

lemma HH_mul (n i z) : z i * HH n z = hs (n i + 1) * HH (update n i (n i + 1)) z + hs (n i) * HH (update n i (n i - 1)) z := by
  conv_lhs => rw [← update_eq_self i n]
  --> ⊢ z i * HH (update n i (n i)) z = …
  simp only [HH_split, ← mul_assoc, hf_mul]; /-> ⊢ (hs (n i + 1) * hf (n i + 1) (z i) + hs (n i) * hf (n i - 1) (z i)) * ∏ j, hf (n (i.succAbove j)) (z (i.succAbove j)) = hs (n i + 1) * hf (n i + 1) (z i) * ∏ j, hf (n (i.succAbove j)) (z (i.succAbove j)) + hs (n i) * hf (n i - 1) (z i) * ∏ j, hf (n (i.succAbove j)) (z (i.succAbove j)) -/ ring

lemma HH_der (n i z) : LD i z (HH n) (z i * HH n z - 2 * hs (n i + 1) * HH (update n i (n i + 1)) z) := by
  rw [HH_mul]
  --> ⊢ LD i z (HH n) (hs (n i + 1) * HH (update n i (n i + 1)) z + hs (n i) * HH (update n i (n i - 1)) z - …)
  have := ((LD.coord (i := i) (z := z) i).comp ((hf_pe (n i)).has _)).mul (.const (∏ j : Fin 3, hf (n (i.succAbove j)) (z (i.succAbove j))))
  --> this : LD i z (fun z_1 => hf (n i) (z_1 i) * ∏ j, hf (n (i.succAbove j)) (z (i.succAbove j))) (deriv (hf (n i)) (z i) * kd i i * ∏ j, hf (n (i.succAbove j)) (z (i.succAbove j)) + hf (n i) (z i) * 0)
  refine HasDerivAt.congr_of_eventuallyEq (this.eq ?_) (.of_forall fun t => ?_)
  --> ⊢ deriv (hf (n i)) (z i) * kd i i * ∏ j, hf (n (i.succAbove j)) (z (i.succAbove j)) + hf (n i) (z i) * 0 = … - …
  · simp only [HH_split, hf_deriv, kd, if_true]; /-> ⊢ (hs (n i) * hf (n i - 1) (z i) - hs (n i + 1) * hf (n i + 1) (z i)) * 1 * … + hf (n i) (z i) * 0 = hs (n i + 1) * (hf (n i + 1) (z i) * ∏ j, hf (n (i.succAbove j)) (z (i.succAbove j))) + hs (n i) * (hf (n i - 1) (z i) * ∏ j, hf (n (i.succAbove j)) (z (i.succAbove j))) - 2 * hs (n i + 1) * (hf (n i + 1) (z i) * ∏ j, hf (n (i.succAbove j)) (z (i.succAbove j))) -/ ring
  --> t : ℝ
  --> ⊢ (fun t => HH n (z + t • Pi.single i 1)) t = (fun t => (fun z_1 => hf (n i) (z_1 i) * ∏ j, hf (n (i.succAbove j)) (z (i.succAbove j))) (z + t • Pi.single i 1)) t
  · conv_lhs => rw [← update_eq_self i n]
    --> ⊢ (fun t => HH (update n i (n i)) (z + t • Pi.single i 1)) t = …
    simp only [HH_split]; /-> ⊢ hf (n i) ((z + t • Pi.single i 1) i) * ∏ j, hf (n (i.succAbove j)) ((z + t • Pi.single i 1) (i.succAbove j)) = hf (n i) ((z + t • Pi.single i 1) i) * … -/ simp

lemma R0.memLp {f} (h : R0 f) : MemLp f 2 :=
  (memLp_two_iff_integrable_sq ((h.1 0).1 0).aestronglyMeasurable).2 (by simpa only [pow_two] using (R0.mul h h).int')

lemma complete {f : E → ℝ} (hf2 : MemLp f 2) (h : ∀ n, ∫ z, HH n z * f z = 0) : f =ᵐ[volume] 0 := by
  have int : ∀ {g}, R0 g → Integrable fun z => g z * f z := fun hg => hg.memLp.integrable_mul hf2
  have char : ∀ L : StrongDual ℝ E, ∫ z, (HH 0 z * f z) • Complex.exp (L z * Complex.I) = 0 := by
    intro L
    --> L : StrongDual ℝ E
    obtain ⟨c, hc⟩ : ∃ c : Fin 4 → ℝ, ∀ z, L z = ∑ i, z i * c i := ⟨_, fun z => LinearMap.pi_apply_eq_sum_univ L.toLinearMap z⟩
    have mL : Mod fun _ z => L z := by
      simp only [hc, Fin.sum_univ_four]
      --> ⊢ Mod fun x z => z 0 * c 0 + z 1 * c 1 + z 2 * c 2 + z 3 * c 3
      have := fun i => (Mod.coord i).mul (.const (c i))
      --> this : ∀ (i : Fin 4), Mod fun ε z => z i * c i
      exact (((this 0).add (this 1)).add (this 2)).add (this 3)
    --> mL : Mod fun x z => L z
    have ik : ∀ (k : ℕ) n, Integrable fun z => L z ^ k * HH n z * f z := fun k n => int ((mL.pow k).r0 (HH_rap n))
    have mom : ∀ k n, ∫ z, L z ^ k * HH n z * f z = 0 := by
      intro k
      --> k : ℕ  ⊢ ∀ (n : Fin 4 → ℕ), ∫ (z : E), L z ^ k * HH n z * f z = 0
      induction k with
      --> ⊢ ∀ (n : Fin 4 → ℕ), ∫ (z : E), L z ^ 0 * HH n z * f z = 0
      | zero => simpa using h
      | succ k ih =>
        --> ih : ∀ (n : Fin 4 → ℕ), ∫ (z : E), L z ^ k * HH n z * f z = 0
        --> ⊢ ∀ (n : Fin 4 → ℕ), ∫ (z : E), L z ^ (k + 1) * HH n z * f z = 0
        intro n
        --> n : Fin 4 → ℕ
        have : ∀ z, L z ^ (k + 1) * HH n z * f z = ∑ i, (c i * hs (n i + 1) * (L z ^ k * HH (update n i (n i + 1)) z * f z)
            + c i * hs (n i) * (L z ^ k * HH (update n i (n i - 1)) z * f z)) := fun z => by
          --> z : E
          --> ⊢ L z ^ (k + 1) * HH n z * f z = ∑ i, (c i * hs (n i + 1) * (L z ^ k * HH (update n i (n i + 1)) z * f z) + c i * hs (n i) * (L z ^ k * HH (update n i (n i - 1)) z * f z))
          rw [pow_succ]; generalize L z ^ k = y
          --> y : ℝ
          --> ⊢ y * L z * HH n z * f z = ∑ i, (c i * hs (n i + 1) * (y * HH (update n i (n i + 1)) z * f z) + c i * hs (n i) * (y * HH (update n i (n i - 1)) z * f z))
          simp only [hc, mul_sum, sum_mul]
          --> ⊢ ∑ i, y * (z i * c i) * HH n z * f z = …
          exact sum_congr rfl fun i _ => by linear_combination y * c i * f z * HH_mul n i z
        simp only [this]
        --> ⊢ ∫ (z : E), ∑ i, (c i * hs (n i + 1) * (L z ^ k * HH (update n i (n i + 1)) z * f z) + c i * hs (n i) * (L z ^ k * HH (update n i (n i - 1)) z * f z)) = 0
        rw [integral_finsetSum _ fun i _ => by exact ((ik _ _).const_mul _).add ((ik _ _).const_mul _)]
        --> ⊢ ∑ i, ∫ (a : E), c i * hs (n i + 1) * (L a ^ k * HH (update n i (n i + 1)) a * f a) + c i * hs (n i) * (L a ^ k * HH (update n i (n i - 1)) a * f a) = 0
        refine sum_eq_zero fun i _ => ?_
        --> i : Fin 4;  x✝ : i ∈ univ
        rw [integral_add ((ik _ _).const_mul _) ((ik _ _).const_mul _)]; simp only [integral_const_mul, ih]; /-> ⊢ c i * hs (n i + 1) * 0 + c i * hs (n i) * 0 = 0 -/ simp
    have mE : Mod fun _ z => Real.exp |L z| := ⟨‖L‖, fun _ => by fun_prop, fun _ _ => continuousAt_const, 1, zero_le_one,
      fun _ _ _ z => by simpa using L.le_opNorm z⟩
    --> mE : Mod fun x z => Real.exp |L z|
    have rs : ∀ z, HasSum (fun k : ℕ => |L z| ^ k / k.factorial * |HH 0 z * f z|) (Real.exp |L z| * |HH 0 z * f z|) := fun z => by
      --> z : E
      --> ⊢ HasSum (fun k => |L z| ^ k / ↑k.factorial * |HH 0 z * f z|) (Real.exp |L z| * |HH 0 z * f z|)
      rw [Real.exp_eq_exp_ℝ]; have := (NormedSpace.expSeries_div_hasSum_exp |L z|).mul_right |HH 0 z * f z|; /-> this : HasSum (fun i => |L z| ^ i / ↑i.factorial * |HH 0 z * f z|) (NormedSpace.exp |L z| * |HH 0 z * f z|)  ⊢ HasSum (fun k => |L z| ^ k / ↑k.factorial * |HH 0 z * f z|) (NormedSpace.exp |L z| * |HH 0 z * f z|) -/ exact this
    have := hasSum_integral_of_dominated_convergence (μ := volume)
      (F := fun (k : ℕ) z => (L z ^ k * HH 0 z * f z) • (Complex.I ^ k / k.factorial))
      (f := fun z => (HH 0 z * f z) • Complex.exp (L z * Complex.I)) (fun k z => |L z| ^ k / k.factorial * |HH 0 z * f z|)
      (fun k => (ik k 0).1.smul_const _) (fun k => ae_of_all _ fun z => le_of_eq (by simp; /-> k : ℕ;  z : E  ⊢ |L z| ^ k * |HH 0 z| * |f z| * (↑k.factorial)⁻¹ = |L z| ^ k / ↑k.factorial * (|HH 0 z| * |f z|) -/ ring))
      (ae_of_all _ fun z => (rs z).summable)
      ((int (mE.r0 (HH_rap 0))).abs.congr (ae_of_all _ fun z => by simp only [(rs z).tsum_eq]; /-> z : E  ⊢ |Real.exp |L z| * HH 0 z * f z| = Real.exp |L z| * |HH 0 z * f z| -/ simp [mul_assoc]))
      (ae_of_all _ fun z => by
        --> z : E
        --> ⊢ HasSum (fun n => (L z ^ n * HH 0 z * f z) • (Complex.I ^ n / ↑n.factorial)) ((HH 0 z * f z) • Complex.exp (↑(L z) * Complex.I))
        rw [Complex.exp_eq_exp_ℂ]
        --> ⊢ HasSum … ((HH 0 z * f z) • NormedSpace.exp (↑(L z) * Complex.I))
        refine ((NormedSpace.expSeries_div_hasSum_exp (L z * Complex.I)).const_smul (HH 0 z * f z)).congr_fun fun k => ?_
        --> k : ℕ
        --> ⊢ (L z ^ k * HH 0 z * f z) • (Complex.I ^ k / ↑k.factorial) = (HH 0 z * f z) • ((↑(L z) * Complex.I) ^ k / ↑k.factorial)
        simp; /-> ⊢ ↑(L z) ^ k * ↑(HH 0 z) * ↑(f z) * (Complex.I ^ k / ↑k.factorial) = ↑(HH 0 z) * ↑(f z) * … -/ ring)
    --> this : HasSum (fun n => ∫ (a : E), (L a ^ n * HH 0 a * f a) • (Complex.I ^ n / ↑n.factorial)) (∫ (a : E), (HH 0 a * f a) • Complex.exp (↑(L a) * Complex.I))
    simp only [integral_smul_const, mom, zero_smul] at this
    --> this : HasSum (fun n => 0) (∫ (a : E), (HH 0 a * f a) • Complex.exp (↑(L a) * Complex.I))
    exact this.unique hasSum_zero
  have ig := int (HH_rap 0)
  --> ig : Integrable (fun z => HH 0 z * f z) volume
  set g := fun z => HH 0 z * f z with hg
  have := isFiniteMeasure_withDensity_ofReal ig.2
  --> this : IsFiniteMeasure (volume.withDensity fun x => ENNReal.ofReal (g x))
  have := isFiniteMeasure_withDensity_ofReal ig.neg.2
  --> this : IsFiniteMeasure (volume.withDensity fun x => ENNReal.ofReal ((-g) x))
  have eq : volume.withDensity (fun z => ENNReal.ofReal (g z)) = volume.withDensity fun z => ENNReal.ofReal ((-g) z) := by
    refine Measure.ext_of_charFunDual (funext fun L => ?_)
    --> L : StrongDual ℝ E
    --> ⊢ charFunDual … L = charFunDual (volume.withDensity fun z => ENNReal.ofReal ((-g) z)) L
    have i2 : ∀ g : E → ℝ, Integrable g → Integrable fun z => max (g z) 0 • Complex.exp (L z * Complex.I) := fun g hg =>
      hg.pos_part.norm.mono' (hg.pos_part.1.smul (Continuous.aestronglyMeasurable (by fun_prop))) (ae_of_all _ fun z => by simp)
    rw [charFunDual_apply, charFunDual_apply, integral_withDensity_eq_integral_toReal_smul₀ ig.aemeasurable.ennreal_ofReal (by simp),
      integral_withDensity_eq_integral_toReal_smul₀ ig.neg.aemeasurable.ennreal_ofReal (by simp)]
    --> ⊢ ∫ (x : E), (ENNReal.ofReal (g x)).toReal • Complex.exp (↑(L x) * Complex.I) ∂volume = ∫ (x : E), (ENNReal.ofReal ((-g) x)).toReal • Complex.exp (↑(L x) * Complex.I) ∂volume
    simp only [ENNReal.toReal_ofReal']
    --> ⊢ ∫ (x : E), max (g x) 0 • Complex.exp (↑(L x) * Complex.I) ∂volume = ∫ (x : E), max ((-g) x) 0 • Complex.exp (↑(L x) * Complex.I) ∂volume
    rw [← sub_eq_zero, ← integral_sub (i2 _ ig) (i2 _ ig.neg)]
    --> ⊢ ∫ (a : E), max (g a) 0 • Complex.exp (↑(L a) * Complex.I) - max ((-g) a) 0 • Complex.exp (↑(L a) * Complex.I) ∂volume = 0
    simp only [← sub_smul, Pi.neg_apply, max_zero_sub_max_neg_zero_eq_self]; /-> ⊢ ∫ (a : E), g a • Complex.exp (↑(L a) * Complex.I) ∂volume = 0 -/ exact char L
  rw [withDensity_eq_iff_of_sigmaFinite ig.aemeasurable.ennreal_ofReal ig.neg.aemeasurable.ennreal_ofReal] at eq
  --> eq : (fun x => ENNReal.ofReal (g x)) =ᵐ[volume] fun x => ENNReal.ofReal ((-g) x)
  filter_upwards [eq] with z hz
  --> z : E;  hz : ENNReal.ofReal (g z) = ENNReal.ofReal ((-g) z)  ⊢ f z = 0 z
  have h1 := sub_eq_zero.2 (congrArg ENNReal.toReal hz)
  --> h1 : (ENNReal.ofReal (g z)).toReal - (ENNReal.ofReal ((-g) z)).toReal = 0
  simp only [ENNReal.toReal_ofReal', Pi.neg_apply, max_zero_sub_max_neg_zero_eq_self] at h1
  --> h1 : g z = 0
  exact (mul_eq_zero.1 h1).resolve_left (prod_pos fun i _ => by simp only [Pi.zero_apply, hf_zero]; positivity).ne'

def co (f : E → ℝ) (n : Fin 4 → ℕ) : ℝ := ∫ z, HH n z * f z

lemma parseval {f} (h : R0 f) : HasSum (fun n => co f n ^ 2) (∫ z, f z * f z) := by
  have inn : ∀ {f g} (hf : R0 f) (hg : R0 g), inner ℝ (hf.memLp.toLp f) (hg.memLp.toLp g) = ∫ z, f z * g z := fun hf hg => by
    --> hf : R0 f✝;  hg : R0 g✝  ⊢ inner ℝ (MemLp.toLp f✝ ⋯) (MemLp.toLp g✝ ⋯) = ∫ (z : E), f✝ z * g✝ z
    rw [L2.inner_def]; refine integral_congr_ae ?_
    --> ⊢ (fun a => inner ℝ (↑↑(MemLp.toLp f✝ ⋯) a) (↑↑(MemLp.toLp g✝ ⋯) a)) =ᵐ[volume] fun z => f✝ z * g✝ z
    filter_upwards [hf.memLp.coeFn_toLp, hg.memLp.coeFn_toLp] with z a b
    --> z : E;  a : ↑↑(MemLp.toLp f✝ ⋯) z = f✝ z;  b : ↑↑(MemLp.toLp g✝ ⋯) z = g✝ z
    --> ⊢ inner ℝ (↑↑(MemLp.toLp f✝ ⋯) z) (↑↑(MemLp.toLp g✝ ⋯) z) = f✝ z * g✝ z
    simp [a, b, mul_comm]
  let v := fun n => (HH_rap n).memLp.toLp (HH n)
  have orth : Orthonormal ℝ v := orthonormal_iff_ite.2 fun n m => by rw [inn (HH_rap n) (HH_rap m), HH_orth]
  have bot : (Submodule.span ℝ (Set.range v))ᗮ = ⊥ := by
    refine (Submodule.eq_bot_iff _).2 fun g hg => Lp.eq_zero_iff_ae_eq_zero.2 (complete (Lp.memLp g) fun n => ?_)
    --> g : ↥(Lp ℝ 2 volume);  hg : g ∈ (Submodule.span ℝ (Set.range v))ᗮ;  n : Fin 4 → ℕ
    --> ⊢ ∫ (z : E), HH n z * ↑↑g z = 0
    rw [← hg (v n) (Submodule.subset_span ⟨n, rfl⟩), L2.inner_def]; refine integral_congr_ae ?_
    --> ⊢ (fun z => HH n z * ↑↑g z) =ᵐ[volume] fun a => inner ℝ (↑↑(v n) a) (↑↑g a)
    filter_upwards [(HH_rap n).memLp.coeFn_toLp] with z a
    --> z : E;  a : ↑↑(MemLp.toLp (HH n) ⋯) z = HH n z  ⊢ HH n z * ↑↑g z = inner ℝ (↑↑(v n) z) (↑↑g z)
    simp [v, a, mul_comm]
  have := (HilbertBasis.mkOfOrthogonalEqBot orth bot).hasSum_inner_mul_inner (h.memLp.toLp f) (h.memLp.toLp f)
  --> this : HasSum (fun i => inner ℝ (MemLp.toLp f ⋯) ((HilbertBasis.mkOfOrthogonalEqBot orth bot) i) * inner ℝ ((HilbertBasis.mkOfOrthogonalEqBot orth bot) i) (MemLp.toLp f ⋯)) (inner ℝ (MemLp.toLp f ⋯) (MemLp.toLp f ⋯))
  rw [inn h h] at this
  --> this : HasSum … (∫ (z : E), f z * f z)
  refine this.congr_fun fun n => ?_
  --> n : Fin 4 → ℕ
  --> ⊢ co f n ^ 2 = inner ℝ (MemLp.toLp f ⋯) ((HilbertBasis.mkOfOrthogonalEqBot orth bot) n) * inner ℝ ((HilbertBasis.mkOfOrthogonalEqBot orth bot) n) (MemLp.toLp f ⋯)
  rw [HilbertBasis.coe_mkOfOrthogonalEqBot, real_inner_comm (v n), inn (HH_rap n) h, pow_two, co]

variable {f g φ : E → ℝ}

lemma int_lin (hf : R0 f) (hg : R0 g) (c : ℝ) : ∫ z, f z + c * g z = (∫ z, f z) + c * ∫ z, g z := by
  rw [integral_add (R0.int' hf) ((R0.int' hg).const_mul c), integral_const_mul]

lemma co_lin (hf : R0 f) (hg : R0 g) (c : ℝ) (n) : co (fun z => f z + c * g z) n = co f n + c * co g n := by
  rw [co, co, co, ← int_lin (R0.mul (HH_rap n) hf) (R0.mul (HH_rap n) hg)]; congr 1; ext z; /-> z : E  ⊢ HH n z * (f z + c * g z) = HH n z * f z + c * (HH n z * g z) -/ ring

lemma co_mul (h : R0 f) (i n) : co (fun z => z i * f z) n
    = hs (n i + 1) * co f (update n i (n i + 1)) + hs (n i) * co f (update n i (n i - 1)) := by
  rw [co, co, co, ← integral_const_mul, ← int_lin ((R0.mul (HH_rap _) h).smul _) (R0.mul (HH_rap _) h)]
  --> ⊢ ∫ (z : E), HH n z * (z i * f z) = ∫ (z : E), hs (n i + 1) * (HH (update n i (n i + 1)) z * f z) + hs (n i) * (HH (update n i (n i - 1)) z * f z)
  congr 1; ext z; /-> z : E  ⊢ HH n z * (z i * f z) = … -/ linear_combination f z * HH_mul n i z

lemma oscillator (T : Test φ) (i : Fin 4) :
    HasSum (fun n => (2 * n i + 1) * co φ n ^ 2) (∫ z, pd i φ z * pd i φ z + z i ^ 2 * (φ z * φ z)) := by
  have r := T.rap
  --> r : R0 φ
  have r1 := (Mod.coord i).r0 r
  --> r1 : R0 fun z => z i * φ z
  have A := R0.add (T.rap' i) r1
  --> A : R0 fun z => pd i φ z + z i * φ z
  have c : ∀ n, co (fun z => pd i φ z + z i * φ z) n = 2 * hs (n i + 1) * co φ (update n i (n i + 1)) := fun n => by
    --> n : Fin 4 → ℕ
    --> ⊢ co (fun z => pd i φ z + z i * φ z) n = 2 * hs (n i + 1) * co φ (update n i (n i + 1))
    have a := R0.mul (HH_rap n) A
    --> a : R0 fun z => HH n z * (pd i φ z + z i * φ z)
    have b := R0.mul (HH_rap (update n i (n i + 1))) r
    --> b : R0 fun z => HH (update n i (n i + 1)) z * φ z
    have := int_deriv_zero i (fun z _ => ((HH_der n i z).mul (.of_smooth T.1)).eq (by ring)) (R0.mul (HH_rap n) r).int'
      (a.add (b.smul (-2 * hs (n i + 1)))).int'
    --> this : ∫ (z : E), HH n z * (pd i φ z + z i * φ z) + -2 * hs (n i + 1) * (HH (update n i (n i + 1)) z * φ z) = 0
    rw [int_lin a b] at this
    --> this : (∫ (z : E), HH n z * (pd i φ z + z i * φ z)) + -2 * hs (n i + 1) * ∫ (z : E), HH (update n i (n i + 1)) z * φ z = 0
    unfold co; /-> ⊢ ∫ (z : E), HH n z * (fun z => pd i φ z + z i * φ z) z = 2 * hs (n i + 1) * ∫ (z : E), HH (update n i (n i + 1)) z * φ z -/ linarith
  have inj : Injective fun n : Fin 4 → ℕ => update n i (n i + 1) := fun n m h => funext fun j => by
    --> n m : Fin 4 → ℕ;  h : (fun n => update n i (n i + 1)) n = (fun n => update n i (n i + 1)) m
    --> j : Fin 4  ⊢ n j = m j
    have := congrFun h j
    --> this : (fun n => update n i (n i + 1)) n j = (fun n => update n i (n i + 1)) m j
    by_cases e : j = i <;> simpa [e] using this
  have h1 : HasSum (fun n : Fin 4 → ℕ => 2 * n i * co φ n ^ 2) (∫ z, (pd i φ z + z i * φ z) * (pd i φ z + z i * φ z)) := by
    refine (inj.hasSum_iff fun n hn => ?_).1 ((parseval A).congr_fun fun n => ?_)
    --> n : Fin 4 → ℕ;  hn : n ∉ Set.range fun n => update n i (n i + 1)  ⊢ 2 * ↑(n i) * co φ n ^ 2 = 0
    · by_cases e : n i = 0
      --> e : n i = 0
      · simp [e]
      --> e : ¬n i = 0
      · exact (hn ⟨update n i (n i - 1), by simp; omega⟩).elim
    --> n : Fin 4 → ℕ
    --> ⊢ ((fun n => 2 * ↑(n i) * co φ n ^ 2) ∘ fun n => update n i (n i + 1)) n = co (fun z => pd i φ z + z i * φ z) n ^ 2
    · rw [c]; simp [mul_pow, hs_sq]; left; /-> ⊢ 2 * (↑(n i) + 1) = 2 ^ 2 * ((↑(n i) + 1) / 2) -/ ring
  have a := R0.add (R0.mul (T.rap' i) (T.rap' i)) (((Mod.coord i).pow 2).r0 (R0.mul r r))
  --> a : R0 fun z => pd i φ z * pd i φ z + z i ^ 2 * (φ z * φ z)
  have b := R0.add (R0.mul A A) ((R0.mul r r).smul 1)
  --> b : R0 fun z => (pd i φ z + z i * φ z) * (pd i φ z + z i * φ z) + 1 * (φ z * φ z)
  have := int_deriv_zero i (fun z _ => (((LD.coord i).mul (.of_smooth T.1)).mul (.of_smooth T.1)).eq (by simp only [kd, if_true]; /-> z : E;  x✝ : 0 < rr 0 z  ⊢ (1 * φ z + z i * pd i φ z) * φ z + z i * φ z * pd i φ z = (pd i φ z + z i * φ z) * (pd i φ z + z i * φ z) + 1 * (φ z * φ z) + -1 * (pd i φ z * pd i φ z + z i ^ 2 * (φ z * φ z)) -/ ring))
    (R0.mul r1 r).int' (b.add (a.smul (-1))).int'
  --> this : ∫ (z : E), (pd i φ z + z i * φ z) * (pd i φ z + z i * φ z) + 1 * (φ z * φ z) + -1 * (pd i φ z * pd i φ z + z i ^ 2 * (φ z * φ z)) = 0
  rw [int_lin b a, int_lin (R0.mul A A) (R0.mul r r)] at this
  --> this : ((∫ (z : E), …) + 1 * ∫ (z : E), φ z * φ z) + -1 * ∫ (z : E), pd i φ z * pd i φ z + z i ^ 2 * (φ z * φ z) = 0
  convert h1.add (parseval r) using 1
  --> ⊢ (fun n => (2 * ↑(n i) + 1) * co φ n ^ 2) = fun b => 2 * ↑(b i) * co φ b ^ 2 + co φ b ^ 2
  · ext n; /-> n : Fin 4 → ℕ  ⊢ (2 * ↑(n i) + 1) * co φ n ^ 2 = 2 * ↑(n i) * co φ n ^ 2 + co φ n ^ 2 -/ ring
  --> ⊢ ∫ (z : E), … = (∫ (z : E), (pd i φ z + z i * φ z) * (pd i φ z + z i * φ z)) + ∫ (z : E), φ z * φ z
  · linarith

lemma int_flip (i : Fin 4) (f : E → ℝ) : ∫ z, f (flip i z) = ∫ z, f z := by
  have inv : Involutive (flip i) := fun z => funext fun j => by unfold flip; /-> z : E;  j : Fin 4  ⊢ (if j = i then -if j = i then -z j else z j else if j = i then -z j else z j) = z j -/ split_ifs <;> simp
  have m : MeasurePreserving (flip i) := volume_preserving_pi (f := fun j (x : ℝ) => if j = i then -x else x) fun j => by
    --> j : Fin 4  ⊢ MeasurePreserving (fun x => if j = i then -x else x) volume volume
    split_ifs; /-> h✝ : j = i  ⊢ MeasurePreserving (fun x => -x) volume volume -/ exacts [Measure.measurePreserving_neg _, .id _]
  exact m.integral_comp (MeasurableEquiv.ofInvolutive _ inv m.1).measurableEmbedding f

lemma Par.co_zero {i p} (h : Par i p f) (n : Fin 4 → ℕ) (ne : n i % 2 ≠ p % 2) : co f n = 0 := by
  have h1 := int_flip i fun z => HH n z * f z
  --> h1 : ∫ (z : E), HH n (flip i z) * f (flip i z) = ∫ (z : E), HH n z * f z
  have h3 : (-1 : ℝ) ^ (n i + p) = -1 := (Nat.odd_iff.2 (by omega)).neg_one_pow
  have h2 : ∀ z, HH n (flip i z) * f (flip i z) = (-1) ^ (n i + p) * (HH n z * f z) := fun z => by
    --> z : E  ⊢ HH n (flip i z) * f (flip i z) = (-1) ^ (n i + p) * (HH n z * f z)
    rw [h z, ← update_eq_self i n, HH_split, HH_split]; simp [flip, hf_neg]; /-> ⊢ ((-1) ^ n i * hf (n i) (z i) * ∏ x, hf (n (i.succAbove x)) (z (i.succAbove x))) * ((-1) ^ p * f z) = (-1) ^ (n i + p) * ((hf (n i) (z i) * ∏ x, hf (n (i.succAbove x)) (z (i.succAbove x))) * f z) -/ ring
  simp only [h2, h3, integral_const_mul] at h1
  --> h1 : -1 * ∫ (a : E), HH n a * f a = ∫ (a : E), HH n a * f a
  unfold co; /-> ⊢ ∫ (z : E), HH n z * f z = 0 -/ linarith

/-- Multiplication by a coordinate, in Hermite coefficients. -/
def UU (f : ℕ → ℝ) (n : ℕ) : ℝ := hs (n + 1) * f (n + 1) + hs n * f (n - 1)
def Q1 (μ : ℝ) (c : ℕ → ℕ → ℝ) (a b : ℕ) : ℝ := UU (UU (c · b)) a + UU (UU (c a)) b - 6 * μ * c a b
def Q2 (c : ℕ → ℕ → ℝ) (a b : ℕ) : ℝ := 2 * UU (fun a => UU (c a) b) a

/-- The well is a harmonic one, plus two squares, less a constant. -/
lemma smooth_part (T : Test φ) {μ : ℝ} (hμ : 0 < μ) (κ l : ℝ) :
    HasSum (fun n : Fin 4 → ℕ => (2 * (n 0 + n 1 + n 2 + n 3) + 4 - 4 * μ - l) * co φ n ^ 2
      + (Q1 μ (fun a b => co φ ![a, n 1, b, n 3]) (n 0) (n 2) ^ 2 + Q2 (fun a b => co φ ![a, n 1, b, n 3]) (n 0) (n 2) ^ 2) / (8 * μ))
      (QQ μ κ l φ - κ * Av fun z => φ z * φ z) := by
  have r := T.rap
  --> r : R0 φ
  have r1 := fun i => (Mod.coord i).r0 r
  --> r1 : ∀ (i : Fin 4), R0 fun z => z i * φ z
  have r2 := fun j i => (Mod.coord j).r0 (r1 i)
  --> r2 : ∀ (j i : Fin 4), R0 fun z => z j * (z i * φ z)
  have q := (r2 0 0).add ((r2 2 2).smul 1)
  --> q : R0 fun z => z 0 * (z 0 * φ z) + 1 * (z 2 * (z 2 * φ z))
  have q1 := q.add (R0.smul r (-6 * μ))
  --> q1 : R0 fun z => z 0 * (z 0 * φ z) + 1 * (z 2 * (z 2 * φ z)) + -6 * μ * φ z
  have o := fun i => R0.add (R0.mul (T.rap' i) (T.rap' i)) (((Mod.coord i).pow 2).r0 (R0.mul r r))
  --> o : ∀ (i : Fin 4), R0 fun z => pd i φ z * pd i φ z + z i ^ 2 * (φ z * φ z)
  have h := (((hasSum_sum (s := univ) fun i _ => oscillator T i).add ((parseval r).mul_left (-4 * μ - l))).add
    ((parseval q1).mul_left (1 / (8 * μ)))).add ((parseval (r2 0 2)).mul_left (4 / (8 * μ)))
  have s1 := (R0.sum o).add ((R0.mul r r).smul (-4 * μ - l))
  --> s1 : R0 fun z => ∑ i, (pd i φ z * pd i φ z + z i ^ 2 * (φ z * φ z)) + (-4 * μ - l) * (φ z * φ z)
  have s2 := s1.add ((q1.mul q1).smul (1 / (8 * μ)))
  --> s2 : R0 fun z => ∑ i, (pd i φ z * pd i φ z + z i ^ 2 * (φ z * φ z)) + (-4 * μ - l) * (φ z * φ z) + 1 / (8 * μ) * ((z 0 * (z 0 * φ z) + 1 * (z 2 * (z 2 * φ z)) + -6 * μ * φ z) * (z 0 * (z 0 * φ z) + 1 * (z 2 * (z 2 * φ z)) + -6 * μ * φ z))
  rw [← integral_finsetSum _ fun i _ => (o i).int', ← int_lin (R0.sum o) (R0.mul r r), ← int_lin s1 (q1.mul q1),
    ← int_lin s2 ((r2 0 2).mul (r2 0 2)), ← Av_rho] at h
  rw [sub_eq_add_neg, ← neg_mul, QQ, ← Av_lin (T.fam.dens T.fam μ κ l) (R0.mul r r)]
  --> ⊢ HasSum … (Av fun z => dens μ κ l (fun x => φ) (fun i x => pd i φ) (fun x => φ) (fun i x => pd i φ) 0 z + -κ * (fun z => φ z * φ z) z)
  convert h using 2 with n
  --> n : Fin 4 → ℕ
  --> ⊢ … = ∑ i, (2 * ↑(n i) + 1) * co φ n ^ 2 + (-4 * μ - l) * co φ n ^ 2 + 1 / (8 * μ) * co (fun z => z 0 * (z 0 * φ z) + 1 * (z 2 * (z 2 * φ z)) + -6 * μ * φ z) n ^ 2 + 4 / (8 * μ) * co (fun z => z 0 * (z 2 * φ z)) n ^ 2
  · obtain ⟨a, m, b, d, rfl⟩ : ∃ a m b d, n = ![a, m, b, d] := ⟨n 0, n 1, n 2, n 3, by ext i; /-> i : Fin 4  ⊢ n i = ![n 0, n 1, n 2, n 3] i -/ fin_cases i <;> rfl⟩
    have u0 : ∀ a b x, update ![a, m, b, d] 0 x = ![x, m, b, d] := fun a b x => by ext i; /-> x : ℕ;  i : Fin (Nat.succ 0).succ.succ.succ  ⊢ update ![a, m, b, d] 0 x i = ![x, m, b, d] i -/ fin_cases i <;> rfl
    have u2 : ∀ a b x, update ![a, m, b, d] 2 x = ![a, m, x, d] := fun a b x => by ext i; /-> x : ℕ;  i : Fin (Nat.succ 0).succ.succ.succ  ⊢ update ![a, m, b, d] 2 x i = ![a, m, x, d] i -/ fin_cases i <;> rfl
    rw [co_lin q r, co_lin (r2 0 0) (r2 2 2)]
    simp only [co_mul (r1 _), co_mul r, u0, u2, Fin.sum_univ_four, Q1, Q2, UU, Matrix.cons_val]
    ring
  --> ⊢ (fun z => …) = fun z => rr 0 z * (∑ i, (pd i φ z * pd i φ z + z i ^ 2 * (φ z * φ z)) + (-4 * μ - l) * (φ z * φ z) + 1 / (8 * μ) * ((z 0 * (z 0 * φ z) + 1 * (z 2 * (z 2 * φ z)) + -6 * μ * φ z) * (z 0 * (z 0 * φ z) + 1 * (z 2 * (z 2 * φ z)) + -6 * μ * φ z)) + 4 / (8 * μ) * (z 0 * (z 2 * φ z) * (z 0 * (z 2 * φ z))))
  · ext z; simp only [dens, VV, Fin.sum_univ_four]; field_simp; ring

/-- A matrix element of r₁₂. -/
def RR (b d b' d' : ℕ) : ℝ := ∫ p : ℝ × ℝ, √(p.1 ^ 2 + p.2 ^ 2) * ((hf b p.1 * hf b' p.1) * (hf d p.2 * hf d' p.2))

/-- Bazley's bound on the Coulomb energy. -/
lemma coulomb (r : R0 φ) (N K : ℕ) (B D : ℕ → ℕ) (y : ℕ → ℕ → ℕ → ℝ) :
    ∑ m ∈ range N, ∑ a ∈ range N, (2 * ∑ s ∈ range K, y m a s * co φ ![a, m, B s, D s]
      - ∑ s ∈ range K, ∑ t ∈ range K, y m a s * RR (B s) (D s) (B t) (D t) * y m a t) ≤ Av fun z => φ z * φ z := by
  let f : (ℕ × ℕ) × ℕ → E → ℝ := fun p => HH ![p.1.2, p.1.1, B p.2, D p.2]
  let x : (ℕ × ℕ) × ℕ → ℝ := fun p => y p.1.1 p.1.2 p.2
  let S := (range N ×ˢ range N) ×ˢ range K
  have i1 : ∀ p, Integrable fun z => x p * (f p z * φ z) := fun p => ((R0.mul (HH_rap _) r).smul _).int'
  have i2 : ∀ p q, Integrable fun z => x p * x q * (rr 0 z * (f p z * f q z)) := fun p q =>
    ((Mod.rho0.r0 (R0.mul (HH_rap _) (HH_rap _))).smul _).int'
  have gram : ∀ p q, ∫ z, rr 0 z * (f p z * f q z) = if p.1 = q.1 then RR (B p.2) (D p.2) (B q.2) (D q.2) else 0 := by
    rintro ⟨⟨m, a⟩, s⟩ ⟨⟨m', a'⟩, t⟩
    --> s m a t m' a' : ℕ
    --> ⊢ ∫ (z : E), rr 0 z * (f ((m, a), s) z * f ((m', a'), t) z) = if ((m, a), s).1 = ((m', a'), t).1 then RR (B ((m, a), s).2) (D ((m, a), s).2) (B ((m', a'), t).2) (D ((m', a'), t).2) else 0
    refine Eq.trans ?_ ((int_split (fun x => hf a x * hf a' x) (fun x => hf m x * hf m' x)
      fun p => √(p.1 ^ 2 + p.2 ^ 2) * ((hf (B s) p.1 * hf (B t) p.1) * (hf (D s) p.2 * hf (D t) p.2))).trans ?_)
    --> ⊢ … = ∫ (z : E), hf a (z 0) * hf a' (z 0) * (hf m (z 1) * hf m' (z 1) * (√((z 2, z 3).1 ^ 2 + (z 2, z 3).2 ^ 2) * (hf (B s) (z 2, z 3).1 * hf (B t) (z 2, z 3).1 * (hf (D s) (z 2, z 3).2 * hf (D t) (z 2, z 3).2))))
    · congr 1; ext z; simp only [f, HH, Fin.prod_univ_four, rr, add_zero, Matrix.cons_val]; /-> z : E  ⊢ √(z 2 ^ 2 + z 3 ^ 2) * (hf a (z 0) * hf m (z 1) * hf (B s) (z 2) * hf (D s) (z 3) * (hf a' (z 0) * hf m' (z 1) * hf (B t) (z 2) * hf (D t) (z 3))) = hf a (z 0) * hf a' (z 0) * (hf m (z 1) * hf m' (z 1) * (√(z 2 ^ 2 + z 3 ^ 2) * (hf (B s) (z 2) * hf (B t) (z 2) * (hf (D s) (z 3) * hf (D t) (z 3))))) -/ ring
    --> ⊢ (∫ (x : ℝ), hf a x * hf a' x) * ((∫ (x : ℝ), hf m x * hf m' x) * ∫ (p : ℝ × ℝ), √(p.1 ^ 2 + p.2 ^ 2) * (hf (B s) p.1 * hf (B t) p.1 * (hf (D s) p.2 * hf (D t) p.2))) = …
    · rw [hf_orth, hf_orth]; /-> ⊢ (if a = a' then 1 else 0) * ((if m = m' then 1 else 0) * …) = … -/ by_cases h : a = a' <;> by_cases h' : m = m' <;> simp [h, h', RR]
  have j1 := (integrable_finsetSum S fun p _ => i1 p).const_mul 2
  --> j1 : Integrable (fun x_1 => 2 * ∑ i ∈ S, x i * (f i x_1 * φ x_1)) volume
  have j2 := integrable_finsetSum S fun p _ => integrable_finsetSum S fun q _ => i2 p q
  --> j2 : Integrable (fun a => ∑ i ∈ S, ∑ i_1 ∈ S, x i * x i_1 * (rr 0 a * (f i a * f i_1 a))) volume
  have le : ∫ z, (2 * ∑ p ∈ S, x p * (f p z * φ z) - ∑ p ∈ S, ∑ q ∈ S, x p * x q * (rr 0 z * (f p z * f q z))) ≤ Av fun z => φ z * φ z := by
    refine integral_mono_ae (j1.sub j2) (R0.mul r r).int ?_
    --> ⊢ (fun z => …) ≤ᵐ[volume] fun z => (fun z => φ z * φ z) z / rr 0 z
    filter_upwards [ae_ne 3] with z hz
    --> z : E;  hz : z 3 ≠ 0  ⊢ … ≤ φ z * φ z / rr 0 z
    have h1 : ∑ p ∈ S, x p * (f p z * φ z) = (∑ p ∈ S, x p * f p z) * φ z := by simp only [sum_mul, mul_assoc]
    have h2 : ∑ p ∈ S, ∑ q ∈ S, x p * x q * (rr 0 z * (f p z * f q z)) = rr 0 z * ((∑ p ∈ S, x p * f p z) * ∑ p ∈ S, x p * f p z) := by
      rw [sum_mul_sum]; simp only [mul_sum]; /-> ⊢ … = ∑ x_1 ∈ S, ∑ i ∈ S, rr 0 z * (x x_1 * f x_1 z * (x i * f i z)) -/ exact sum_congr rfl fun p _ => sum_congr rfl fun q _ => by ring
    rw [h1, h2, le_div_iff₀ (rr_pos hz)]
    --> ⊢ (2 * ((∑ p ∈ S, x p * f p z) * φ z) - rr 0 z * ((∑ p ∈ S, x p * f p z) * ∑ p ∈ S, x p * f p z)) * rr 0 z ≤ φ z * φ z
    nlinarith [sq_nonneg (φ z - rr 0 z * ∑ p ∈ S, x p * f p z)]
  refine le_trans (le_of_eq ?_) le
  --> ⊢ … = ∫ (z : E), 2 * ∑ p ∈ S, x p * (f p z * φ z) - ∑ p ∈ S, ∑ q ∈ S, x p * x q * (rr 0 z * (f p z * f q z))
  rw [integral_sub j1 j2, integral_const_mul, integral_finsetSum _ fun p _ => i1 p,
    integral_finsetSum _ fun p _ => integrable_finsetSum S fun q _ => i2 p q]
  --> ⊢ … = 2 * ∑ i ∈ S, ∫ (a : E), x i * (f i a * φ a) ∂volume - ∑ i ∈ S, ∫ (a : E), ∑ i_1 ∈ S, x i * x i_1 * (rr 0 a * (f i a * f i_1 a)) ∂volume
  simp only [integral_finsetSum _ fun q _ => i2 _ q, integral_const_mul, gram, S]
  --> ⊢ … = 2 * ∑ x_1 ∈ (range N ×ˢ range N) ×ˢ range K, x x_1 * ∫ (a : E), f x_1 a * φ a ∂volume - ∑ x_1 ∈ (range N ×ˢ range N) ×ˢ range K, ∑ x_2 ∈ (range N ×ˢ range N) ×ˢ range K, x x_1 * x x_2 * if x_1.1 = x_2.1 then RR (B x_1.2) (D x_1.2) (B x_2.2) (D x_2.2) else 0
  rw [← sum_product', sum_product _ (range K), sum_product _ (range K), mul_sum, ← sum_sub_distrib]
  refine sum_congr rfl fun p hp => congrArg₂ _ rfl (sum_congr rfl fun s _ => ?_)
  --> p : ℕ × ℕ;  hp : p ∈ range N ×ˢ range N;  s : ℕ;  x✝ : s ∈ range K
  --> ⊢ ∑ t ∈ range K, y p.1 p.2 s * RR (B s) (D s) (B t) (D t) * y p.1 p.2 t = ∑ x_1 ∈ (range N ×ˢ range N) ×ˢ range K, x (p, s) * x x_1 * if (p, s).1 = x_1.1 then RR (B (p, s).2) (D (p, s).2) (B x_1.2) (D x_1.2) else 0
  rw [sum_product_right]
  --> ⊢ … = ∑ y ∈ range K, ∑ x_1 ∈ range N ×ˢ range N, x (p, s) * x (x_1, y) * if (p, s).1 = (x_1, y).1 then RR (B (p, s).2) (D (p, s).2) (B (x_1, y).2) (D (x_1, y).2) else 0
  refine sum_congr rfl fun t _ => ?_
  --> t : ℕ;  x✝ : t ∈ range K
  --> ⊢ … = ∑ x_1 ∈ range N ×ˢ range N, x (p, s) * x (x_1, t) * if (p, s).1 = (x_1, t).1 then RR (B (p, s).2) (D (p, s).2) (B (x_1, t).2) (D (x_1, t).2) else 0
  simp only [mul_ite, mul_zero, sum_ite_eq, if_pos hp, x]; /-> ⊢ … = y p.1 p.2 s * y p.1 p.2 t * RR (B s) (D s) (B t) (D t) -/ ring

lemma RR_eq (hc : ℕ → ℕ → ℝ) (h0 : ∀ i, hc 0 i = if i = 0 then 1 / √(√Real.pi) else 0)
    (h1 : ∀ n i, hc (n + 1) i = ((if i = 0 then 0 else hc n (i - 1)) - hs n * hc (n - 1) i) / hs (n + 1)) (b d b' d' : ℕ) :
    RR b d b' d' = ∑ j ∈ range (d + 1), hc d j * ∑ j' ∈ range (d' + 1), hc d' j' *
      ∑ i ∈ range (b + 1), hc b i * ∑ i' ∈ range (b' + 1), hc b' i' * mom (i + i') (j + j') := by
  have ex : ∀ n K x, n < K → hf n x = ∑ i ∈ range K, hc n i * (x ^ i * Real.exp (-x ^ 2 / 2)) := by
    intro n
    --> n : ℕ  ⊢ ∀ (K : ℕ) (x : ℝ), n < K → hf n x = ∑ i ∈ range K, hc n i * (x ^ i * Real.exp (-x ^ 2 / 2))
    induction n using Nat.strong_induction_on with
    | _ n ih =>
      --> ih : ∀ m < n, ∀ (K : ℕ) (x : ℝ), m < K → hf m x = ∑ i ∈ range K, hc m i * (x ^ i * Real.exp (-x ^ 2 / 2))
      rintro (_ | K) x hK
      --> x : ℝ;  hK : n < 0  ⊢ hf n x = ∑ i ∈ range 0, hc n i * (x ^ i * Real.exp (-x ^ 2 / 2))
      · omega
      --> K : ℕ;  x : ℝ;  hK : n < K + 1
      --> ⊢ hf n x = ∑ i ∈ range (K + 1), hc n i * (x ^ i * Real.exp (-x ^ 2 / 2))
      rcases n with _ | n
      --> ih : ∀ m < 0, ∀ (K : ℕ) (x : ℝ), m < K → hf m x = ∑ i ∈ range K, hc m i * (x ^ i * Real.exp (-x ^ 2 / 2))
      --> hK : 0 < K + 1  ⊢ hf 0 x = ∑ i ∈ range (K + 1), hc 0 i * (x ^ i * Real.exp (-x ^ 2 / 2))
      · simp [h0, hf_zero]
      --> ih : ∀ m < n + 1, ∀ (K : ℕ) (x : ℝ), m < K → hf m x = ∑ i ∈ range K, hc m i * (x ^ i * Real.exp (-x ^ 2 / 2))
      --> hK : n + 1 < K + 1
      --> ⊢ hf (n + 1) x = ∑ i ∈ range (K + 1), hc (n + 1) i * (x ^ i * Real.exp (-x ^ 2 / 2))
      have : x * hf n x = ∑ i ∈ range (K + 1), (if i = 0 then 0 else hc n (i - 1)) * (x ^ i * Real.exp (-x ^ 2 / 2)) := by
        rw [sum_range_succ', ih n (by omega) K x (by omega), mul_sum]
        --> ⊢ ∑ i ∈ range K, x * (hc n i * (x ^ i * Real.exp (-x ^ 2 / 2))) = ∑ k ∈ range K, (if k + 1 = 0 then 0 else hc n (k + 1 - 1)) * (x ^ (k + 1) * Real.exp (-x ^ 2 / 2)) + (if 0 = 0 then 0 else hc n (0 - 1)) * (x ^ 0 * Real.exp (-x ^ 2 / 2))
        simp only [Nat.add_one_ne_zero, if_true, if_false, zero_mul, add_zero, Nat.add_sub_cancel]
        --> ⊢ … = ∑ x_1 ∈ range K, hc n x_1 * (x ^ (x_1 + 1) * Real.exp (-x ^ 2 / 2))
        exact sum_congr rfl fun i _ => by ring
      rw [hf_succ, this, ih (n - 1) (by omega) (K + 1) x (by omega), mul_sum, ← sum_sub_distrib, sum_div]
      --> ⊢ ∑ i ∈ range (K + 1), ((if i = 0 then 0 else hc n (i - 1)) * (x ^ i * Real.exp (-x ^ 2 / 2)) - hs n * (hc (n - 1) i * (x ^ i * Real.exp (-x ^ 2 / 2)))) / hs (n + 1) = …
      exact sum_congr rfl fun i _ => by rw [h1]; /-> i : ℕ;  x✝ : i ∈ range (K + 1)  ⊢ … = ((if i = 0 then 0 else hc n (i - 1)) - hs n * hc (n - 1) i) / hs (n + 1) * (x ^ i * Real.exp (-x ^ 2 / 2)) -/ ring
  let m (i j : ℕ) (p : ℝ × ℝ) : ℝ := √(p.1 ^ 2 + p.2 ^ 2) * ((p.1 ^ i * Real.exp (-p.1 ^ 2)) * (p.2 ^ j * Real.exp (-p.2 ^ 2)))
  let P (f : ℝ × ℝ → ℝ) (v : ℝ) : Prop := Integrable f ∧ ∫ p, f p = v
  have base : ∀ i j, P (m i j) (mom i j) := fun i j => by
    --> i j : ℕ  ⊢ P (m i j) (mom i j)
    refine ⟨?_, int_mom i j⟩
    --> ⊢ Integrable (m i j) volume
    have one : ∀ i : ℕ, Integrable fun x : ℝ => |(1 + x ^ 2) * (x ^ i * Real.exp (-x ^ 2))| := fun i =>
      ((pe_integrable (φ := .X ^ 2) ⟨1, 0, one_pos, by simp⟩ ((1 + .X ^ 2) * .X ^ i)).congr (ae_of_all _ fun x => by simp [pe, mul_assoc])).abs
    refine ((one i).mul_prod (one j)).mono' (Continuous.aestronglyMeasurable (by fun_prop)) (ae_of_all _ fun p => ?_)
    --> p : ℝ × ℝ
    --> ⊢ ‖m i j p‖ ≤ |(1 + p.1 ^ 2) * (p.1 ^ i * Real.exp (-p.1 ^ 2))| * |(1 + p.2 ^ 2) * (p.2 ^ j * Real.exp (-p.2 ^ 2))|
    rw [← abs_mul, mul_mul_mul_comm, abs_mul, Real.norm_eq_abs]; simp only [m]; rw [abs_mul]
    --> ⊢ |√(p.1 ^ 2 + p.2 ^ 2)| * |p.1 ^ i * Real.exp (-p.1 ^ 2) * (p.2 ^ j * Real.exp (-p.2 ^ 2))| ≤ |(1 + p.1 ^ 2) * (1 + p.2 ^ 2)| * |p.1 ^ i * Real.exp (-p.1 ^ 2) * (p.2 ^ j * Real.exp (-p.2 ^ 2))|
    refine mul_le_mul_of_nonneg_right ?_ (abs_nonneg _)
    --> ⊢ |√(p.1 ^ 2 + p.2 ^ 2)| ≤ |(1 + p.1 ^ 2) * (1 + p.2 ^ 2)|
    rw [abs_of_nonneg (Real.sqrt_nonneg _), ← Real.sqrt_sq_eq_abs]
    --> ⊢ √(p.1 ^ 2 + p.2 ^ 2) ≤ √(((1 + p.1 ^ 2) * (1 + p.2 ^ 2)) ^ 2)
    exact Real.sqrt_le_sqrt (sub_nonneg.1 (by ring_nf; /-> ⊢ 0 ≤ 1 + p.1 ^ 2 + p.1 ^ 2 * p.2 ^ 2 * 4 + p.1 ^ 2 * p.2 ^ 4 * 2 + p.1 ^ 4 + p.1 ^ 4 * p.2 ^ 2 * 2 + p.1 ^ 4 * p.2 ^ 4 + p.2 ^ 2 + p.2 ^ 4 -/ positivity))
  have lin : ∀ (K : ℕ) (c : ℕ → ℝ) {f : ℕ → ℝ × ℝ → ℝ} {v : ℕ → ℝ}, (∀ i, P (f i) (v i)) →
      P (fun p => ∑ i ∈ range K, c i * f i p) (∑ i ∈ range K, c i * v i) := fun K c f v h =>
    ⟨integrable_finsetSum _ fun i _ => (h i).1.const_mul _, by
      --> K : ℕ;  c : ℕ → ℝ;  f : ℕ → ℝ × ℝ → ℝ;  v : ℕ → ℝ;  h : ∀ (i : ℕ), P (f i) (v i)
      --> ⊢ ∫ (p : ℝ × ℝ), (fun p => ∑ i ∈ range K, c i * f i p) p = ∑ i ∈ range K, c i * v i
      rw [integral_finsetSum _ fun i _ => (h i).1.const_mul _]; /-> ⊢ ∑ i ∈ range K, ∫ (a : ℝ × ℝ), c i * f i a ∂volume = ∑ i ∈ range K, c i * v i -/ simp only [integral_const_mul, (h _).2]⟩
  refine Eq.trans ?_ (lin (d + 1) (hc d) fun j => lin (d' + 1) (hc d') fun j' => lin (b + 1) (hc b) fun i =>
    lin (b' + 1) (hc b') fun i' => base (i + i') (j + j')).2
  --> ⊢ RR b d b' d' = ∫ (p : ℝ × ℝ), (fun p => ∑ i ∈ range (d + 1), hc d i * ∑ i_1 ∈ range (d' + 1), hc d' i_1 * ∑ i_2 ∈ range (b + 1), hc b i_2 * ∑ i_3 ∈ range (b' + 1), hc b' i_3 * m (i_2 + i_3) (i + i_1) p) p
  unfold RR; congr 1; ext p
  --> p : ℝ × ℝ  ⊢ √(p.1 ^ 2 + p.2 ^ 2) * (hf b p.1 * hf b' p.1 * (hf d p.2 * hf d' p.2)) = …
  have two : ∀ n n' x y, hf n x * hf n' x * y = ∑ i ∈ range (n + 1), hc n i * ∑ i' ∈ range (n' + 1), hc n' i' * (x ^ (i + i') * Real.exp (-x ^ 2) * y) := by
    intro n n' x y
    --> n n' : ℕ;  x y : ℝ
    rw [ex n (n + 1) x (by omega), ex n' (n' + 1) x (by omega), sum_mul_sum]; simp only [sum_mul, mul_sum]
    --> ⊢ ∑ x_1 ∈ range (n + 1), ∑ i ∈ range (n' + 1), hc n x_1 * (x ^ x_1 * Real.exp (-x ^ 2 / 2)) * (hc n' i * (x ^ i * Real.exp (-x ^ 2 / 2))) * y = ∑ x_1 ∈ range (n + 1), ∑ i ∈ range (n' + 1), hc n x_1 * (hc n' i * (x ^ (x_1 + i) * Real.exp (-x ^ 2) * y))
    refine sum_congr rfl fun i _ => sum_congr rfl fun i' _ => ?_
    --> i : ℕ;  x✝¹ : i ∈ range (n + 1);  i' : ℕ;  x✝ : i' ∈ range (n' + 1)
    --> ⊢ hc n i * (x ^ i * Real.exp (-x ^ 2 / 2)) * (hc n' i' * (x ^ i' * Real.exp (-x ^ 2 / 2))) * y = hc n i * (hc n' i' * (x ^ (i + i') * Real.exp (-x ^ 2) * y))
    rw [← add_halves (-x ^ 2), Real.exp_add, add_halves]; /-> ⊢ … = hc n i * (hc n' i' * (x ^ (i + i') * (Real.exp (-x ^ 2 / 2) * Real.exp (-x ^ 2 / 2)) * y)) -/ ring
  rw [show √(p.1 ^ 2 + p.2 ^ 2) * ((hf b p.1 * hf b' p.1) * (hf d p.2 * hf d' p.2))
    = hf d p.2 * hf d' p.2 * (hf b p.1 * hf b' p.1 * √(p.1 ^ 2 + p.2 ^ 2)) by ring, two, two]
  --> ⊢ ∑ i ∈ range (d + 1), hc d i * ∑ i' ∈ range (d' + 1), hc d' i' * (p.2 ^ (i + i') * Real.exp (-p.2 ^ 2) * ∑ i ∈ range (b + 1), hc b i * ∑ i' ∈ range (b' + 1), hc b' i' * (p.1 ^ (i + i') * Real.exp (-p.1 ^ 2) * √(p.1 ^ 2 + p.2 ^ 2))) = …
  simp only [mul_sum]
  --> ⊢ ∑ x ∈ range (d + 1), ∑ x_1 ∈ range (d' + 1), ∑ x_2 ∈ range (b + 1), ∑ i ∈ range (b' + 1), hc d x * (hc d' x_1 * (p.2 ^ (x + x_1) * Real.exp (-p.2 ^ 2) * (hc b x_2 * (hc b' i * (p.1 ^ (x_2 + i) * Real.exp (-p.1 ^ 2) * √(p.1 ^ 2 + p.2 ^ 2)))))) = ∑ x ∈ range (d + 1), ∑ x_1 ∈ range (d' + 1), ∑ x_2 ∈ range (b + 1), ∑ i ∈ range (b' + 1), hc d x * (hc d' x_1 * (hc b x_2 * (hc b' i * m (x_2 + i) (x + x_1) p)))
  exact sum_congr rfl fun _ _ => sum_congr rfl fun _ _ => sum_congr rfl fun _ _ => sum_congr rfl fun _ _ => by simp only [m]; ring

end QD
end

/-! # A finite matrix that lies below the Hamiltonian -/
noncomputable section
namespace QD
open Finset

def form (n : ℕ) (x : ℕ → ℝ) (m : ℕ → ℕ → ℝ) : ℝ := ∑ i ∈ range n, ∑ j ∈ range n, x i * m i j * x j
lemma form_add {n x} (f g : ℕ → ℕ → ℝ) : form n x (fun i j => f i j + g i j) = form n x f + form n x g := by
  simp only [form, mul_add, add_mul, sum_add_distrib]
lemma form_smul {n x} (c : ℝ) (f : ℕ → ℕ → ℝ) : form n x (fun i j => c * f i j) = c * form n x f := by
  simp only [form, mul_sum]; exact sum_congr rfl fun _ _ => sum_congr rfl fun _ _ => by ring
lemma form_sum {n x} (S : Finset ℕ) (f : ℕ → ℕ → ℕ → ℝ) : form n x (fun i j => ∑ k ∈ S, f k i j) = ∑ k ∈ S, form n x (f k) := by
  simp only [form, mul_sum, sum_mul]; rw [sum_comm (s := S)]; exact sum_congr rfl fun _ _ => sum_comm
lemma form_sq {n x} (f : ℕ → ℝ) : form n x (fun i j => f i * f j) = (∑ i ∈ range n, f i * x i) ^ 2 := by
  rw [pow_two, sum_mul_sum]; exact sum_congr rfl fun _ _ => sum_congr rfl fun _ _ => by ring
lemma form_diag {n x} (f : ℕ → ℝ) : form n x (fun i j => if i = j then f i else 0) = ∑ i ∈ range n, f i * x i ^ 2 :=
  sum_congr rfl fun i hi => by simp only [mul_ite, ite_mul, mul_zero, zero_mul, sum_ite_eq, if_pos hi]; ring
lemma form_block {n N x} (A : ℕ → ℕ) (h : ∀ p < n, A p < N) (f : ℕ → ℕ → ℕ → ℝ) :
    form n x (fun p q => if A p = A q then f (A p) p q else 0) = ∑ a ∈ range N, form n (fun p => if a = A p then x p else 0) (f a) := by
  simp only [form]; rw [sum_comm (s := range N)]; refine sum_congr rfl fun p hp => ?_
  --> p : ℕ;  hp : p ∈ range n
  --> ⊢ ∑ x_1 ∈ range n, (x p * if A p = A x_1 then f (A p) p x_1 else 0) * x x_1 = ∑ x_1 ∈ range N, ∑ x_2 ∈ range n, (if x_1 = A p then x p else 0) * f x_1 p x_2 * if x_1 = A x_2 then x x_2 else 0
  rw [sum_comm]; refine sum_congr rfl fun q _ => ?_
  --> q : ℕ;  x✝ : q ∈ range n
  --> ⊢ (x p * if A p = A q then f (A p) p q else 0) * x q = ∑ x_1 ∈ range N, (if x_1 = A p then x p else 0) * f x_1 p q * if x_1 = A q then x q else 0
  rw [sum_eq_single_of_mem (A p) (mem_range.2 (h p (mem_range.1 hp))) fun a _ e => by simp [e]]
  --> ⊢ … = (if A p = A p then x p else 0) * f (A p) p q * if A p = A q then x q else 0
  split_ifs <;> simp_all

def spike (a b : ℕ) (a' b' : ℕ) : ℝ := if a' = a ∧ b' = b then 1 else 0

lemma gap_of_matrix {μ κ l : ℝ} (hμ : 0 < μ) (hκ : 0 ≤ κ) {blk N n K : ℕ} (mA mB mD B D : ℕ → ℕ) (v Lc : ℕ → ℕ → ℝ) (g : ℕ → ℝ)
    (tail : 4 * μ + l ≤ 2 * N + 4) (inside : ∀ p < n, mA p + mB p + mD p < N)
    (cover : ∀ a b d, a + b + d < N → a % 2 = blk / 4 % 2 → b % 2 = blk / 2 % 2 → d % 2 = blk % 2 →
      ∑ p ∈ range n, (if a = mA p ∧ b = mB p ∧ d = mD p then 1 else 0) = 1)
    (lowv : ∀ t s, B t + D t < B s + D s → v t s = 0)
    (hL : ∀ p t, Lc p t = if mA p + B t + D t < N then ∑ s ∈ range K, if B s = mB p ∧ D s = mD p then v t s else 0 else 0)
    (gram : ∀ x, 0 ≤ form K x fun t u => (if t = u then 1 else 0) -
      ∑ s ∈ range K, v t s * ∑ r ∈ range K, RR (B s) (D s) (B r) (D r) * v u r)
    (hg : ∑ p ∈ range n, g p ^ 2 ≤ 2)
    (psd : ∀ x, 0 ≤ form n x fun p q => (if p = q then 2 * ((mA p + mB p + mD p : ℕ) : ℝ) + 4 - 4 * μ - l else 0)
      + (if mD p = mD q then 1 / (8 * μ) * ∑ a ∈ range N, ∑ b ∈ range (N - (a + mD p + 2)),
          (Q1 μ (spike (mA p) (mB p)) a b * Q1 μ (spike (mA q) (mB q)) a b + Q2 (spike (mA p) (mB p)) a b * Q2 (spike (mA q) (mB q)) a b) else 0)
      + (if mA p = mA q then κ * ∑ t ∈ range K, Lc p t * Lc q t else 0) + g p * g q) :
    ∃ G, R0 G ∧ Gap μ κ l blk G ∧ ((∀ p, g p = 0) → G = fun _ => 0) := by
  have rG : ∀ n, R0 fun z => ∑ p ∈ range n, g p * HH ![mA p, 0, mB p, mD p] z := fun n => by
    --> inside : ∀ p < n✝, mA p + mB p + mD p < N
    --> cover : ∀ (a b d : ℕ), a + b + d < N → a % 2 = blk / 4 % 2 → b % 2 = blk / 2 % 2 → d % 2 = blk % 2 → (∑ p ∈ range n✝, …) = 1
    --> hg : ∑ p ∈ range n✝, g p ^ 2 ≤ 2;  psd : ∀ (x : ℕ → ℝ), 0 ≤ form n✝ x …
    --> ⊢ R0 fun z => ∑ p ∈ range n, g p * HH ![mA p, 0, mB p, mD p] z
    induction n with
    --> inside : ∀ p < n, mA p + mB p + mD p < N
    --> cover : ∀ (a b d : ℕ), a + b + d < N → a % 2 = blk / 4 % 2 → b % 2 = blk / 2 % 2 → d % 2 = blk % 2 → (∑ p ∈ range n, …) = 1
    --> hg : ∑ p ∈ range n, g p ^ 2 ≤ 2;  psd : ∀ (x : ℕ → ℝ), 0 ≤ form n x …
    --> ⊢ R0 fun z => ∑ p ∈ range 0, g p * HH ![mA p, 0, mB p, mD p] z
    | zero => exact Rap.zero
    --> ih : R0 fun z => ∑ p ∈ range n, g p * HH ![mA p, 0, mB p, mD p] z
    --> ⊢ R0 fun z => ∑ p ∈ range (n + 1), g p * HH ![mA p, 0, mB p, mD p] z
    | succ n ih => simp only [sum_range_succ]; /-> ⊢ R0 fun z => ∑ p ∈ range n, g p * HH ![mA p, 0, mB p, mD p] z + g n * HH ![mA n, 0, mB n, mD n] z -/ exact ih.add ((HH_rap _).smul _)
  refine ⟨_, rG n, fun φ T S => ?_, fun h => by simp [h]⟩
  --> φ : E → ℝ;  T : Test φ;  S : Sec blk φ
  --> ⊢ 0 ≤ QQ μ κ l φ + (∫ (z : E), (fun z => ∑ p ∈ range n, g p * HH ![mA p, 0, mB p, mD p] z) z * φ z) ^ 2
  have hG : ∫ z, (∑ p ∈ range n, g p * HH ![mA p, 0, mB p, mD p] z) * φ z = ∑ p ∈ range n, g p * co φ ![mA p, 0, mB p, mD p] := by
    simp only [sum_mul, mul_assoc]
    --> ⊢ ∫ (z : E), ∑ x ∈ range n, g x * (HH ![mA x, 0, mB x, mD x] z * φ z) = …
    rw [integral_finsetSum _ fun p _ => (((HH_rap _).mul T.rap).smul _).int']; /-> ⊢ ∑ i ∈ range n, ∫ (a : E), g i * (HH ![mA i, 0, mB i, mD i] a * φ a) = … -/ simp only [integral_const_mul, co]
  have bess : ∀ x : ℕ → ℝ, ∃ y : ℕ → ℝ, ∑ t ∈ range K, (∑ s ∈ range K, v t s * x s) ^ 2 ≤
      2 * ∑ s ∈ range K, y s * x s - ∑ s ∈ range K, ∑ t ∈ range K, y s * RR (B s) (D s) (B t) (D t) * y t := by
    intro x
    --> x : ℕ → ℝ
    obtain ⟨w, hw⟩ : ∃ w : ℕ → ℝ, ∀ t, ∑ s ∈ range K, v t s * x s = w t := ⟨_, fun _ => rfl⟩
    refine ⟨fun s => ∑ t ∈ range K, w t * v t s, ?_⟩
    --> ⊢ … ≤ 2 * ∑ s ∈ range K, (fun s => ∑ t ∈ range K, w t * v t s) s * x s - ∑ s ∈ range K, ∑ t ∈ range K, (fun s => ∑ t ∈ range K, w t * v t s) s * RR (B s) (D s) (B t) (D t) * (fun s => ∑ t ∈ range K, w t * v t s) t
    have h1 : ∑ s ∈ range K, (∑ t ∈ range K, w t * v t s) * x s = ∑ t ∈ range K, w t ^ 2 := by
      simp only [sum_mul]; rw [sum_comm]; /-> ⊢ ∑ y ∈ range K, ∑ x_1 ∈ range K, w y * v y x_1 * x x_1 = ∑ t ∈ range K, w t ^ 2 -/ simp only [mul_assoc, ← mul_sum, hw, pow_two]
    have h2 := gram w
    --> h2 : 0 ≤ form K w fun t u => (if t = u then 1 else 0) - ∑ s ∈ range K, v t s * ∑ r ∈ range K, RR (B s) (D s) (B r) (D r) * v u r
    simp only [sub_eq_add_neg] at h2; simp only [← neg_one_mul (∑ _ ∈ _, _ : ℝ)] at h2
    --> h2 : 0 ≤ form K w fun t u => (if t = u then 1 else 0) + -1 * …
    rw [form_add, form_diag, form_smul] at h2
    --> h2 : 0 ≤ ∑ i ∈ range K, 1 * w i ^ 2 + -1 * form K w fun t u => …
    have h3 : form K w (fun t u => ∑ s ∈ range K, v t s * ∑ r ∈ range K, RR (B s) (D s) (B r) (D r) * v u r) =
        ∑ s ∈ range K, ∑ r ∈ range K, (∑ t ∈ range K, w t * v t s) * RR (B s) (D s) (B r) (D r) * ∑ t ∈ range K, w t * v t r := by
      rw [form_sum]; refine sum_congr rfl fun s _ => ?_
      --> s : ℕ;  x✝ : s ∈ range K  ⊢ (form K w fun t u => …) = …
      simp only [mul_sum _ _ (v _ s)]; rw [form_sum]; refine sum_congr rfl fun r _ => ?_
      --> r : ℕ;  x✝ : r ∈ range K  ⊢ (form K w fun t u => v t s * (RR (B s) (D s) (B r) (D r) * v u r)) = …
      rw [sum_mul, sum_mul_sum]; /-> ⊢ … = ∑ i ∈ range K, ∑ j ∈ range K, w i * v i s * RR (B s) (D s) (B r) (D r) * (w j * v j r) -/ exact sum_congr rfl fun _ _ => sum_congr rfl fun _ _ => by ring
    simp only [one_mul] at h2; simp only [hw]; /-> h2 : 0 ≤ ∑ x ∈ range K, w x ^ 2 + …  ⊢ ∑ x ∈ range K, w x ^ 2 ≤ 2 * ∑ x_1 ∈ range K, (∑ t ∈ range K, w t * v t x_1) * x x_1 - ∑ x ∈ range K, ∑ x_1 ∈ range K, (∑ t ∈ range K, w t * v t x) * RR (B x) (D x) (B x_1) (D x_1) * ∑ t ∈ range K, w t * v t x_1 -/ linarith
  choose y hy using fun m a => bess fun s => co φ ![a, m, B s, D s]
  --> y : ℕ → ℕ → ℕ → ℝ
  --> hy : ∀ (m a : ℕ), ∑ t ∈ range K, (∑ s ∈ range K, v t s * co φ ![a, m, B s, D s]) ^ 2 ≤ 2 * ∑ s ∈ range K, y m a s * co φ ![a, m, B s, D s] - ∑ s ∈ range K, ∑ t ∈ range K, y m a s * RR (B s) (D s) (B t) (D t) * y m a t
  have C := (sum_le_sum fun m _ => sum_le_sum fun a _ => hy m a).trans (coulomb T.rap N K B D y)
  --> C : ∑ i ∈ range N, ∑ i_1 ∈ range N, ∑ t ∈ range K, (∑ s ∈ range K, v t s * co φ ![i_1, i, B s, D s]) ^ 2 ≤ Av fun z => φ z * φ z
  let low (m a b d : ℕ) : ℝ := (if a + b + d < N then (2 * (a + m + b + d) + 4 - 4 * μ - l) * co φ ![a, m, b, d] ^ 2 else 0)
    + (Q1 μ (fun a b => co φ ![a, m, b, d]) a b ^ 2 + Q2 (fun a b => co φ ![a, m, b, d]) a b ^ 2) / (8 * μ)
  have W : ∑ m ∈ range N, ∑ d ∈ range N, ∑ a ∈ range N, ∑ b ∈ range N, low m a b d ≤ QQ μ κ l φ - κ * Av fun z => φ z * φ z := by
    let e : ℕ × ℕ × ℕ × ℕ ≃ (Fin 4 → ℕ) := ⟨fun p => ![p.2.2.1, p.1, p.2.2.2, p.2.1], fun n => (n 1, n 3, n 0, n 2), fun _ => rfl,
      fun n => by ext i; fin_cases i <;> rfl⟩
    have big : ∀ a m b d : ℕ, N ≤ a + m + b + d → 0 ≤ (2 * (a + m + b + d) + 4 - 4 * μ - l) * co φ ![a, m, b, d] ^ 2 := fun a m b d h => by
      --> a m b d : ℕ;  h : N ≤ a + m + b + d
      --> ⊢ 0 ≤ (2 * (↑a + ↑m + ↑b + ↑d) + 4 - 4 * μ - l) * co φ ![a, m, b, d] ^ 2
      have : (N : ℝ) ≤ a + m + b + d := by exact_mod_cast h
      exact mul_nonneg (by linarith) (sq_nonneg _)
    refine le_trans ?_ (sum_le_hasSum (range N ×ˢ range N ×ˢ range N ×ˢ range N) ?_ (e.hasSum_iff.2 (smooth_part T hμ κ l)))
    --> ⊢ … ≤ ∑ i ∈ range N ×ˢ range N ×ˢ range N ×ˢ range N, ((fun n => (2 * (↑(n 0) + ↑(n 1) + ↑(n 2) + ↑(n 3)) + 4 - 4 * μ - l) * co φ n ^ 2 + (Q1 μ (fun a b => co φ ![a, n 1, b, n 3]) (n 0) (n 2) ^ 2 + Q2 (fun a b => co φ ![a, n 1, b, n 3]) (n 0) (n 2) ^ 2) / (8 * μ)) ∘ ⇑e) i
    · simp only [sum_product]
      --> ⊢ … ≤ ∑ x ∈ range N, ∑ x_1 ∈ range N, ∑ x_2 ∈ range N, ∑ y ∈ range N, … (x, x_1, x_2, y)
      refine sum_le_sum fun m _ => sum_le_sum fun d _ => sum_le_sum fun a _ => sum_le_sum fun b _ => add_le_add ?_ le_rfl
      --> m : ℕ;  x✝³ : m ∈ range N;  d : ℕ;  x✝² : d ∈ range N;  a : ℕ;  x✝¹ : a ∈ range N;  b : ℕ
      --> x✝ : b ∈ range N
      --> ⊢ (if a + b + d < N then (2 * (↑a + ↑m + ↑b + ↑d) + 4 - 4 * μ - l) * co φ ![a, m, b, d] ^ 2 else 0) ≤ (2 * (↑(e (m, d, a, b) 0) + ↑(e (m, d, a, b) 1) + ↑(e (m, d, a, b) 2) + ↑(e (m, d, a, b) 3)) + 4 - 4 * μ - l) * co φ (e (m, d, a, b)) ^ 2
      split_ifs; /-> h✝ : a + b + d < N  ⊢ (2 * (↑a + ↑m + ↑b + ↑d) + 4 - 4 * μ - l) * co φ ![a, m, b, d] ^ 2 ≤ (2 * (↑(e (m, d, a, b) 0) + ↑(e (m, d, a, b) 1) + ↑(e (m, d, a, b) 2) + ↑(e (m, d, a, b) 3)) + 4 - 4 * μ - l) * co φ (e (m, d, a, b)) ^ 2 -/ exacts [le_rfl, big a m b d (by omega)]
    --> ⊢ ∀ i ∉ range N ×ˢ range N ×ˢ range N ×ˢ range N, 0 ≤ ((fun n => (2 * (↑(n 0) + ↑(n 1) + ↑(n 2) + ↑(n 3)) + 4 - 4 * μ - l) * co φ n ^ 2 + (Q1 μ (fun a b => co φ ![a, n 1, b, n 3]) (n 0) (n 2) ^ 2 + Q2 (fun a b => co φ ![a, n 1, b, n 3]) (n 0) (n 2) ^ 2) / (8 * μ)) ∘ ⇑e) i
    · rintro ⟨m, d, a, b⟩ h
      --> m d a b : ℕ;  h : (m, d, a, b) ∉ range N ×ˢ range N ×ˢ range N ×ˢ range N  ⊢ 0 ≤ … (m, d, a, b)
      simp only [mem_product, mem_range] at h
      --> h : ¬(m < N ∧ d < N ∧ a < N ∧ b < N)
      exact add_nonneg (big a m b d (by omega)) (by positivity)
  have key : ∀ m, 0 ≤ ∑ d ∈ range N, ∑ a ∈ range N, ∑ b ∈ range N, low m a b d
      + κ * ∑ a ∈ range N, ∑ t ∈ range K, (∑ s ∈ range K, v t s * co φ ![a, m, B s, D s]) ^ 2
      + if m = 0 then (∑ p ∈ range n, g p * co φ ![mA p, 0, mB p, mD p]) ^ 2 else 0 := by
    intro m
    --> m : ℕ
    let x := fun p => co φ ![mA p, m, mB p, mD p]
    have ex : ∀ (F : ℕ → ℕ → ℕ → ℝ) a b d, a + b + d < N → (co φ ![a, m, b, d] = 0 → F a b d = 0) →
        F a b d = ∑ p ∈ range n, if a = mA p ∧ b = mB p ∧ d = mD p then F (mA p) (mB p) (mD p) else 0 := by
      intro F a b d h z
      --> F : ℕ → ℕ → ℕ → ℝ;  a b d : ℕ;  h : a + b + d < N;  z : co φ ![a, m, b, d] = 0 → F a b d = 0
      trans ((∑ p ∈ range n, (if a = mA p ∧ b = mB p ∧ d = mD p then 1 else 0) : ℕ) : ℝ) * F a b d
      --> ⊢ F a b d = ↑(∑ p ∈ range n, if a = mA p ∧ b = mB p ∧ d = mD p then 1 else 0) * F a b d
      · by_cases e : co φ ![a, m, b, d] = 0
        --> e : co φ ![a, m, b, d] = 0
        · simp [z e]
        --> e : ¬co φ ![a, m, b, d] = 0
        · rw [cover a b d h (by_contra fun h => e (S.1.co_zero _ h)) (by_contra fun h => e (S.2.1.co_zero _ h))
            (by_contra fun h => e (S.2.2.co_zero _ h))]; /-> ⊢ F a b d = ↑1 * F a b d -/ simp
      --> ⊢ ↑(∑ p ∈ range n, if a = mA p ∧ b = mB p ∧ d = mD p then 1 else 0) * F a b d = …
      · rw [Nat.cast_sum, sum_mul]; refine sum_congr rfl fun p _ => ?_
        --> p : ℕ;  x✝ : p ∈ range n  ⊢ ↑(if a = mA p ∧ b = mB p ∧ d = mD p then 1 else 0) * F a b d = …
        split_ifs with e
        --> e : a = mA p ∧ b = mB p ∧ d = mD p  ⊢ ↑1 * F a b d = F (mA p) (mB p) (mD p)
        · simp [← e.1, ← e.2.1, ← e.2.2]
        --> e : ¬(a = mA p ∧ b = mB p ∧ d = mD p)  ⊢ ↑0 * F a b d = 0
        · simp
    have h := psd x
    --> h : 0 ≤ form n x fun p q => (((if p = q then 2 * ↑(mA p + mB p + mD p) + 4 - 4 * μ - l else 0) + if mD p = mD q then 1 / (8 * μ) * ∑ a ∈ range N, ∑ b ∈ range (N - (a + mD p + 2)), (Q1 μ (spike (mA p) (mB p)) a b * Q1 μ (spike (mA q) (mB q)) a b + Q2 (spike (mA p) (mB p)) a b * Q2 (spike (mA q) (mB q)) a b) else 0) + if mA p = mA q then κ * ∑ t ∈ range K, Lc p t * Lc q t else 0) + g p * g q
    rw [form_add, form_add, form_add, form_diag, form_sq,
      form_block (N := N) mA (fun p h => by have := inside p h; omega) (fun _ p q => κ * ∑ t ∈ range K, Lc p t * Lc q t),
      form_block (N := N) mD (fun p h => by have := inside p h; omega) (fun d p q => 1 / (8 * μ) * ∑ a ∈ range N, ∑ b ∈ range (N - (a + d + 2)),
          (Q1 μ (spike (mA p) (mB p)) a b * Q1 μ (spike (mA q) (mB q)) a b + Q2 (spike (mA p) (mB p)) a b * Q2 (spike (mA q) (mB q)) a b))] at h
    simp only [form_smul, form_sum, form_add, form_sq] at h
    have h1 : ∑ d ∈ range N, ∑ a ∈ range N, ∑ b ∈ range N, (if a + b + d < N then (2 * (a + m + b + d) + 4 - 4 * μ - l) * co φ ![a, m, b, d] ^ 2 else 0)
        = ∑ p ∈ range n, (2 * ((mA p + mB p + mD p : ℕ) : ℝ) + 4 - 4 * μ - l) * x p ^ 2 + 2 * m * ∑ p ∈ range n, x p ^ 2 := by
      trans ∑ d ∈ range N, ∑ a ∈ range N, ∑ b ∈ range N, ∑ p ∈ range n,
        if a = mA p ∧ b = mB p ∧ d = mD p then (2 * (mA p + m + mB p + mD p) + 4 - 4 * μ - l) * x p ^ 2 else 0
      --> ⊢ … = ∑ d ∈ range N, ∑ a ∈ range N, ∑ b ∈ range N, ∑ p ∈ range n, if a = mA p ∧ b = mB p ∧ d = mD p then (2 * (↑(mA p) + ↑m + ↑(mB p) + ↑(mD p)) + 4 - 4 * μ - l) * x p ^ 2 else 0
      · refine sum_congr rfl fun d _ => sum_congr rfl fun a _ => sum_congr rfl fun b _ => ?_
        --> d : ℕ;  x✝² : d ∈ range N;  a : ℕ;  x✝¹ : a ∈ range N;  b : ℕ;  x✝ : b ∈ range N
        --> ⊢ (if a + b + d < N then … else 0) = …
        split_ifs with e
        --> e : a + b + d < N
        --> ⊢ (2 * (↑a + ↑m + ↑b + ↑d) + 4 - 4 * μ - l) * co φ ![a, m, b, d] ^ 2 = ∑ p ∈ range n, if a = mA p ∧ b = mB p ∧ d = mD p then (2 * (↑(mA p) + ↑m + ↑(mB p) + ↑(mD p)) + 4 - 4 * μ - l) * x p ^ 2 else 0
        · exact ex (fun a b d => (2 * (a + m + b + d) + 4 - 4 * μ - l) * co φ ![a, m, b, d] ^ 2) a b d e fun z => by simp [z]
        --> e : ¬a + b + d < N
        --> ⊢ 0 = ∑ p ∈ range n, if a = mA p ∧ b = mB p ∧ d = mD p then (2 * (↑(mA p) + ↑m + ↑(mB p) + ↑(mD p)) + 4 - 4 * μ - l) * x p ^ 2 else 0
        · exact (sum_eq_zero fun p hp => if_neg (by have := inside p (mem_range.1 hp); omega)).symm
      --> ⊢ (∑ d ∈ range N, ∑ a ∈ range N, ∑ b ∈ range N, ∑ p ∈ range n, if a = mA p ∧ b = mB p ∧ d = mD p then (2 * (↑(mA p) + ↑m + ↑(mB p) + ↑(mD p)) + 4 - 4 * μ - l) * x p ^ 2 else 0) = …
      · simp only [sum_comm (t := range n) (s := range N)]
        --> ⊢ (∑ y ∈ range n, ∑ x_1 ∈ range N, ∑ x_2 ∈ range N, ∑ x_3 ∈ range N, if x_2 = mA y ∧ x_3 = mB y ∧ x_1 = mD y then (2 * (↑(mA y) + ↑m + ↑(mB y) + ↑(mD y)) + 4 - 4 * μ - l) * x y ^ 2 else 0) = …
        rw [mul_sum, ← sum_add_distrib]; refine sum_congr rfl fun p hp => ?_
        --> p : ℕ;  hp : p ∈ range n
        --> ⊢ (∑ x_1 ∈ range N, ∑ x_2 ∈ range N, ∑ x_3 ∈ range N, if x_2 = mA p ∧ x_3 = mB p ∧ x_1 = mD p then (2 * (↑(mA p) + ↑m + ↑(mB p) + ↑(mD p)) + 4 - 4 * μ - l) * x p ^ 2 else 0) = … + 2 * ↑m * x p ^ 2
        have := inside p (mem_range.1 hp)
        --> this : mA p + mB p + mD p < N
        simp [ite_and, show mA p < N by omega, show mB p < N by omega, show mD p < N by omega]; /-> ⊢ … = (2 * (↑(mA p) + ↑(mB p) + ↑(mD p)) + 4 - 4 * μ - l) * x p ^ 2 + 2 * ↑m * x p ^ 2 -/ ring
    have h2 : ∀ d, 1 / (8 * μ) * ∑ a ∈ range N, ∑ b ∈ range (N - (a + d + 2)),
        ((∑ p ∈ range n, Q1 μ (spike (mA p) (mB p)) a b * if d = mD p then x p else 0) ^ 2
          + (∑ p ∈ range n, Q2 (spike (mA p) (mB p)) a b * if d = mD p then x p else 0) ^ 2) ≤ ∑ a ∈ range N, ∑ b ∈ range N,
        (Q1 μ (fun a b => co φ ![a, m, b, d]) a b ^ 2 + Q2 (fun a b => co φ ![a, m, b, d]) a b ^ 2) / (8 * μ) := by
      intro d
      --> d : ℕ
      rw [mul_sum]; refine sum_le_sum fun a _ => ?_
      --> a : ℕ;  x✝ : a ∈ range N  ⊢ 1 / (8 * μ) * … ≤ …
      rw [mul_sum]
      --> ⊢ ∑ i ∈ range (N - (a + d + 2)), 1 / (8 * μ) * ((∑ p ∈ range n, Q1 μ (spike (mA p) (mB p)) a i * if d = mD p then x p else 0) ^ 2 + (∑ p ∈ range n, Q2 (spike (mA p) (mB p)) a i * if d = mD p then x p else 0) ^ 2) ≤ …
      refine le_trans (le_of_eq (sum_congr rfl fun b hb => ?_))
        (sum_le_sum_of_subset_of_nonneg (range_mono (Nat.sub_le N (a + d + 2))) fun _ _ _ => by positivity)
      --> b : ℕ;  hb : b ∈ range (N - (a + d + 2))
      --> ⊢ 1 / (8 * μ) * ((∑ p ∈ range n, Q1 μ (spike (mA p) (mB p)) a b * if d = mD p then x p else 0) ^ 2 + (∑ p ∈ range n, Q2 (spike (mA p) (mB p)) a b * if d = mD p then x p else 0) ^ 2) = …
      have := mem_range.1 hb
      --> this : b < N - (a + d + 2)
      have e : ∀ a b, a + b + d < N → co φ ![a, m, b, d] = ∑ p ∈ range n, spike (mA p) (mB p) a b * if d = mD p then x p else 0 := fun a b h =>
        (ex (fun a b d => co φ ![a, m, b, d]) a b d h id).trans (sum_congr rfl fun p _ => by
          --> x✝¹ : a✝ ∈ range N;  hb : b✝ ∈ range (N - (a✝ + d + 2));  this : b✝ < N - (a✝ + d + 2)
          --> h : a + b + d < N;  p : ℕ;  x✝ : p ∈ range n
          --> ⊢ (if a = mA p ∧ b = mB p ∧ d = mD p then co φ ![mA p, m, mB p, mD p] else 0) = spike (mA p) (mB p) a b * if d = mD p then x p else 0
          simp only [spike, ite_and, ite_mul, one_mul, zero_mul, x])
      rw [one_div_mul_eq_div]; congr 3 <;> simp (disch := omega) only [Q1, Q2, UU, e] <;>
        simp only [mul_sum, ← sum_add_distrib, ← sum_sub_distrib] <;> exact sum_congr rfl fun p _ => by ring
    have h3 : ∀ a t, (∑ p ∈ range n, Lc p t * if a = mA p then x p else 0) ^ 2 ≤ (∑ s ∈ range K, v t s * co φ ![a, m, B s, D s]) ^ 2 := by
      intro a t
      --> a t : ℕ
      by_cases e : a + B t + D t < N
      --> e : a + B t + D t < N
      · refine le_of_eq (congrArg (· ^ 2) ?_)
        --> ⊢ (∑ p ∈ range n, Lc p t * if a = mA p then x p else 0) = ∑ s ∈ range K, v t s * co φ ![a, m, B s, D s]
        trans ∑ s ∈ range K, v t s * ∑ p ∈ range n, if a = mA p ∧ B s = mB p ∧ D s = mD p then x p else 0
        --> ⊢ … = ∑ s ∈ range K, v t s * ∑ p ∈ range n, if a = mA p ∧ B s = mB p ∧ D s = mD p then x p else 0
        · simp only [mul_sum]; rw [sum_comm]; refine sum_congr rfl fun p _ => ?_
          --> p : ℕ;  x✝ : p ∈ range n
          --> ⊢ (Lc p t * if a = mA p then x p else 0) = ∑ x_1 ∈ range K, v t x_1 * if a = mA p ∧ B x_1 = mB p ∧ D x_1 = mD p then x p else 0
          by_cases e' : a = mA p
          --> e' : a = mA p
          · rw [hL, ← e', if_pos e, sum_mul]; /-> ⊢ (∑ i ∈ range K, (if B i = mB p ∧ D i = mD p then v t i else 0) * if a = a then x p else 0) = ∑ x_1 ∈ range K, v t x_1 * if a = a ∧ B x_1 = mB p ∧ D x_1 = mD p then x p else 0 -/ simp
          --> e' : ¬a = mA p
          · simp [e']
        --> ⊢ (∑ s ∈ range K, v t s * ∑ p ∈ range n, if a = mA p ∧ B s = mB p ∧ D s = mD p then x p else 0) = …
        · refine sum_congr rfl fun s _ => ?_
          --> s : ℕ;  x✝ : s ∈ range K  ⊢ (v t s * …) = v t s * co φ ![a, m, B s, D s]
          by_cases e' : B t + D t < B s + D s
          --> e' : B t + D t < B s + D s
          · simp [lowv t s e']
          --> e' : ¬B t + D t < B s + D s
          · rw [ex (fun a b d => co φ ![a, m, b, d]) a (B s) (D s) (by omega) id]
      --> e : ¬a + B t + D t < N
      · rw [sum_eq_zero fun p _ => by rw [hL]; split_ifs <;> first | omega | simp]; /-> ⊢ 0 ^ 2 ≤ (∑ s ∈ range K, v t s * co φ ![a, m, B s, D s]) ^ 2 -/ simp [sq_nonneg]
    have h4 : (∑ p ∈ range n, g p * x p) ^ 2 ≤ 2 * m * ∑ p ∈ range n, x p ^ 2
        + if m = 0 then (∑ p ∈ range n, g p * co φ ![mA p, 0, mB p, mD p]) ^ 2 else 0 := by
      split_ifs with e
      --> e : m = 0  ⊢ (∑ p ∈ range n, g p * x p) ^ 2 ≤ 2 * ↑m * ∑ p ∈ range n, x p ^ 2 + …
      · simp [x, e]
      --> e : ¬m = 0  ⊢ (∑ p ∈ range n, g p * x p) ^ 2 ≤ 2 * ↑m * ∑ p ∈ range n, x p ^ 2 + 0
      · have : (1 : ℝ) ≤ m := by exact_mod_cast Nat.one_le_iff_ne_zero.2 e
        rw [add_zero]
        --> ⊢ (∑ p ∈ range n, g p * x p) ^ 2 ≤ 2 * ↑m * ∑ p ∈ range n, x p ^ 2
        exact (sum_mul_sq_le_sq_mul_sq _ _ _).trans (mul_le_mul_of_nonneg_right (by linarith) (by positivity))
    have h5 := sum_le_sum (s := range N) fun d _ => h2 d
    --> h5 : ∑ i ∈ range N, 1 / (8 * μ) * ∑ a ∈ range N, ∑ b ∈ range (N - (a + i + 2)), ((∑ p ∈ range n, Q1 μ (spike (mA p) (mB p)) a b * if i = mD p then x p else 0) ^ 2 + (∑ p ∈ range n, Q2 (spike (mA p) (mB p)) a b * if i = mD p then x p else 0) ^ 2) ≤ ∑ i ∈ range N, ∑ a ∈ range N, ∑ b ∈ range N, (Q1 μ (fun a b => co φ ![a, m, b, i]) a b ^ 2 + Q2 (fun a b => co φ ![a, m, b, i]) a b ^ 2) / (8 * μ)
    have h6 := sum_le_sum (s := range N) fun a _ => mul_le_mul_of_nonneg_left (sum_le_sum (s := range K) fun t _ => h3 a t) hκ
    --> h6 : ∑ i ∈ range N, κ * ∑ i_1 ∈ range K, (∑ p ∈ range n, Lc p i_1 * if i = mA p then x p else 0) ^ 2 ≤ ∑ i ∈ range N, κ * ∑ i_1 ∈ range K, (∑ s ∈ range K, v i_1 s * co φ ![i, m, B s, D s]) ^ 2
    simp only [low, sum_add_distrib]
    --> ⊢ 0 ≤ (∑ x ∈ range N, ∑ x_1 ∈ range N, ∑ x_2 ∈ range N, if x_1 + x_2 + x < N then (2 * (↑x_1 + ↑m + ↑x_2 + ↑x) + 4 - 4 * μ - l) * co φ ![x_1, m, x_2, x] ^ 2 else 0) + ∑ x ∈ range N, ∑ x_1 ∈ range N, ∑ x_2 ∈ range N, (Q1 μ (fun a b => co φ ![a, m, b, x]) x_1 x_2 ^ 2 + Q2 (fun a b => co φ ![a, m, b, x]) x_1 x_2 ^ 2) / (8 * μ) + … + …
    rw [h1, mul_sum _ _ κ]; /-> ⊢ 0 ≤ ∑ p ∈ range n, (2 * ↑(mA p + mB p + mD p) + 4 - 4 * μ - l) * x p ^ 2 + 2 * ↑m * ∑ p ∈ range n, x p ^ 2 + … + ∑ i ∈ range N, κ * ∑ t ∈ range K, (∑ s ∈ range K, v t s * co φ ![i, m, B s, D s]) ^ 2 + … -/ linarith
  have := sum_nonneg (s := range N) fun m _ => key m
  --> this : 0 ≤ ∑ i ∈ range N, (∑ d ∈ range N, ∑ a ∈ range N, ∑ b ∈ range N, low i a b d + κ * ∑ a ∈ range N, ∑ t ∈ range K, (∑ s ∈ range K, v t s * co φ ![a, i, B s, D s]) ^ 2 + if i = 0 then (∑ p ∈ range n, g p * co φ ![mA p, 0, mB p, mD p]) ^ 2 else 0)
  rw [sum_add_distrib, sum_add_distrib, ← mul_sum, sum_ite_eq'] at this
  --> this : 0 ≤ ∑ x ∈ range N, ∑ d ∈ range N, ∑ a ∈ range N, ∑ b ∈ range N, low x a b d + κ * ∑ i ∈ range N, … + if 0 ∈ range N then … else 0
  rw [hG]
  --> ⊢ 0 ≤ QQ μ κ l φ + (∑ p ∈ range n, g p * co φ ![mA p, 0, mB p, mD p]) ^ 2
  have := mul_le_mul_of_nonneg_left C hκ
  --> this : κ * ∑ i ∈ range N, ∑ i_1 ∈ range N, ∑ t ∈ range K, (∑ s ∈ range K, v t s * co φ ![i_1, i, B s, D s]) ^ 2 ≤ κ * Av fun z => φ z * φ z
  have := sq_nonneg (∑ p ∈ range n, g p * co φ ![mA p, 0, mB p, mD p])
  --> this : 0 ≤ (∑ p ∈ range n, g p * co φ ![mA p, 0, mB p, mD p]) ^ 2
  split_ifs at * <;> linarith

end QD
end

/-! # Parity sectors, and the return to the electrons' coordinates -/
noncomputable section
namespace QD

variable {φ ψ : E → ℝ} {μ κ l : ℝ}

def flipL (i : Fin 4) : E ≃L[ℝ] E := LinearEquiv.toContinuousLinearEquiv (LinearEquiv.ofInvolutive
  (⟨⟨flip i, fun x y => funext fun j => by simp only [flip, Pi.add_apply]; /-> ⊢ (if j = i then -(x j + y j) else x j + y j) = (if j = i then -x j else x j) + if j = i then -y j else y j -/ split_ifs <;> ring⟩,
    fun c x => funext fun j => by simp [flip]⟩ : E →ₗ[ℝ] E) fun z => funext fun j => by
      --> ⊢ { toFun := flip i, map_add' := ⋯, map_smul' := ⋯ } ({ toFun := flip i, map_add' := ⋯, map_smul' := ⋯ } z) j = z j
      change flip i (flip i z) j = _; unfold flip; /-> ⊢ (if j = i then -if j = i then -z j else z j else if j = i then -z j else z j) = z j -/ split_ifs <;> simp)

lemma Test.flip (T : Test φ) (i) : Test fun z => φ (flip i z) :=
  ⟨T.1.comp (flipL i).contDiff, T.2.comp_homeomorph (flipL i).toHomeomorph⟩

lemma QQ_flip (φ : E → ℝ) (i) : QQ μ κ l (fun z => φ (flip i z)) = QQ μ κ l φ := by
  have d : ∀ j z, pd j (fun z => φ (flip i z)) z = (if j = i then -1 else 1) * pd j φ (flip i z) := fun j z => by
    --> j : Fin 4;  z : E  ⊢ pd j (fun z => φ (flip i z)) z = (if j = i then -1 else 1) * pd j φ (flip i z)
    have : flipL i (Pi.single j 1) = (if j = i then -1 else 1 : ℝ) • Pi.single j 1 := funext fun k => by
      --> k : Fin 4  ⊢ (flipL i) (Pi.single j 1) k = ((if j = i then -1 else 1) • Pi.single j 1) k
      change flip i _ k = _
      --> ⊢ flip i (Pi.single j 1) k = ((if j = i then -1 else 1) • Pi.single j 1) k
      by_cases e : k = j <;> simp only [flip, Pi.smul_apply, Pi.single_apply, e] <;> simp
    change fderiv ℝ (φ ∘ flipL i) z _ = _
    --> ⊢ (fderiv ℝ (φ ∘ ⇑(flipL i)) z) (Pi.single j 1) = (if j = i then -1 else 1) * pd j φ (flip i z)
    rw [(flipL i).comp_right_fderiv, ContinuousLinearMap.comp_apply, ContinuousLinearEquiv.coe_coe, this, map_smul]; /-> ⊢ (if j = i then -1 else 1) • (fderiv ℝ φ ((flipL i) z)) (Pi.single j 1) = … -/ rfl
  refine Eq.trans ?_ (int_flip i _)
  --> ⊢ (QQ μ κ l fun z => φ (flip i z)) = ∫ (z : E), dens μ κ l (fun x => φ) (fun i x => pd i φ) (fun x => φ) (fun i x => pd i φ) 0 (flip i z) / rr 0 (flip i z)
  unfold QQ Av; congr 1; ext z
  --> z : E
  --> ⊢ dens μ κ l (fun x z => φ (flip i z)) (fun i_1 x => pd i_1 fun z => φ (flip i z)) (fun x z => φ (flip i z)) (fun i_1 x => pd i_1 fun z => φ (flip i z)) 0 z / rr 0 z = …
  have h1 : rr 0 (flip i z) = rr 0 z := by simp [rr, flip]
  have h2 : VV μ (flip i z) = VV μ z := by simp [VV, flip, Even.neg_pow (by decide : Even 4)]
  simp only [dens, h1, h2, d]
  --> ⊢ (rr 0 z * (∑ x, (if x = i then -1 else 1) * pd x φ (flip i z) * ((if x = i then -1 else 1) * pd x φ (flip i z)) + (VV μ z - l) * (φ (flip i z) * φ (flip i z))) + κ * (φ (flip i z) * φ (flip i z))) / rr 0 z = (rr 0 z * (∑ x, pd x φ (flip i z) * pd x φ (flip i z) + (VV μ z - l) * (φ (flip i z) * φ (flip i z))) + κ * (φ (flip i z) * φ (flip i z))) / rr 0 z
  congr 4; /-> ⊢ ∑ x, (if x = i then -1 else 1) * pd x φ (flip i z) * ((if x = i then -1 else 1) * pd x φ (flip i z)) = ∑ x, pd x φ (flip i z) * pd x φ (flip i z) -/ exact Finset.sum_congr rfl fun j _ => by split_ifs <;> ring

def proj (i : Fin 4) (p : ℕ) (φ : E → ℝ) (z : E) : ℝ := 1 / 2 * (φ z + (-1) ^ p * φ (flip i z))

lemma Test.proj (T : Test φ) (i p) : Test (proj i p φ) :=
  ⟨contDiff_const.mul (T.1.add (contDiff_const.mul (T.flip i).1)), (T.2.add (T.flip i).2.mul_left).mul_left⟩

lemma QQ_proj (T : Test φ) (i) : QQ μ κ l φ = QQ μ κ l (proj i 0 φ) + QQ μ κ l (proj i 1 φ) := by
  have d : ∀ p j z, pd j (proj i p φ) z = 1 / 2 * (pd j φ z + (-1) ^ p * pd j (fun z => φ (flip i z)) z) := fun p j z =>
    HasDerivAt.unique (LD.of_smooth (T.proj i p).1) (((LD.of_smooth T.1).add ((LD.of_smooth (T.flip i).1).smul _)).smul _)
  have R := fun {φ} (T : Test φ) => T.fam.dens T.fam μ κ l
  --> R : ∀ {φ : E → ℝ}, Test φ → Rap (dens μ κ l (fun x => φ) (fun i x => pd i φ) (fun x => φ) fun i x => pd i φ)
  have h1 := Av_lin (R (T.proj i 0)) (R (T.proj i 1)) 1
  have h2 := Av_lin (R T) (R (T.flip i)) (-1)
  have h3 := Av_lin (R T) ((R T).add ((R (T.flip i)).smul (-1))) (-1 / 2)
  have h4 := QQ_flip (μ := μ) (κ := κ) (l := l) φ i
  --> h4 : (QQ μ κ l fun z => φ (flip i z)) = QQ μ κ l φ
  unfold QQ at *
  --> h4 : Av (dens μ κ l (fun x z => φ (flip i z)) (fun i_1 x => pd i_1 fun z => φ (flip i z)) (fun x z => φ (flip i z)) (fun i_1 x => pd i_1 fun z => φ (flip i z)) 0) = Av (dens μ κ l (fun x => φ) (fun i x => pd i φ) (fun x => φ) (fun i x => pd i φ) 0)
  --> ⊢ Av (dens μ κ l (fun x => φ) (fun i x => pd i φ) (fun x => φ) (fun i x => pd i φ) 0) = Av (dens μ κ l (fun x => proj i 0 φ) (fun i_1 x => pd i_1 (proj i 0 φ)) (fun x => proj i 0 φ) (fun i_1 x => pd i_1 (proj i 0 φ)) 0) + Av (dens μ κ l (fun x => proj i 1 φ) (fun i_1 x => pd i_1 (proj i 1 φ)) (fun x => proj i 1 φ) (fun i_1 x => pd i_1 (proj i 1 φ)) 0)
  rw [h2, h4] at h3
  refine Eq.trans (by ring) (h3.symm.trans (Eq.trans ?_ (h1.trans (by ring))))
  congr 1; ext z; simp only [dens, d, Fin.sum_univ_four]; simp only [proj]; ring

lemma par_proj (i p) : Par i p (proj i p φ) := fun z => by
  --> ⊢ proj i p φ (flip i z) = (-1) ^ p * proj i p φ z
  have : flip i (flip i z) = z := funext fun j => by unfold flip; /-> j : Fin 4  ⊢ (if j = i then -if j = i then -z j else z j else if j = i then -z j else z j) = z j -/ split_ifs <;> simp
  simp only [proj, this]; /-> ⊢ 1 / 2 * (φ (flip i z) + (-1) ^ p * φ z) = (-1) ^ p * (1 / 2 * (φ z + (-1) ^ p * φ (flip i z))) -/ rcases neg_one_pow_eq_or ℝ p with h | h <;> rw [h] <;> ring

lemma flip_comm (i j z) : flip i (flip j z) = flip j (flip i z) := funext fun k => by unfold flip; /-> ⊢ (if k = i then -if k = j then -z k else z k else if k = j then -z k else z k) = if k = j then -if k = i then -z k else z k else if k = i then -z k else z k -/ split_ifs <;> simp

lemma Par.proj {i p} (h : Par i p φ) (j q) : Par i p (proj j q φ) := fun z => by
  --> ⊢ QD.proj j q φ (flip i z) = (-1) ^ p * QD.proj j q φ z
  simp only [QD.proj, flip_comm j i, h _]; /-> ⊢ 1 / 2 * ((-1) ^ p * φ z + (-1) ^ q * ((-1) ^ p * φ (flip j z))) = (-1) ^ p * (1 / 2 * (φ z + (-1) ^ q * φ (flip j z))) -/ ring

lemma by_sectors (T : Test φ) (h : ∀ b < 8, 0 ≤ QQ μ κ l (proj 0 (b / 4) (proj 2 (b / 2) (proj 3 b φ)))) : 0 ≤ QQ μ κ l φ := by
  have two : ∀ {φ} i, Test φ → (∀ p < 2, 0 ≤ QQ μ κ l (proj i p φ)) → 0 ≤ QQ μ κ l φ := fun i T h => by
    --> i : Fin 4;  T : Test φ✝;  h : ∀ p < 2, 0 ≤ QQ μ κ l (proj i p φ✝)  ⊢ 0 ≤ QQ μ κ l φ✝
    rw [QQ_proj T i]; /-> ⊢ 0 ≤ QQ μ κ l (proj i 0 φ✝) + QQ μ κ l (proj i 1 φ✝) -/ exact add_nonneg (h 0 (by omega)) (h 1 (by omega))
  have md : ∀ {i p q}, p % 2 = q → proj i p = proj i q := fun {i p q} h => by
    --> i : Fin 4;  p q : ℕ;  h : p % 2 = q  ⊢ proj i p = proj i q
    unfold proj; /-> ⊢ (fun φ z => 1 / 2 * (φ z + (-1) ^ p * φ (flip i z))) = fun φ z => 1 / 2 * (φ z + (-1) ^ q * φ (flip i z)) -/ rw [neg_one_pow_eq_pow_mod_two, h]
  refine two 3 T fun p _ => two 2 (T.proj _ _) fun q _ => two 0 ((T.proj _ _).proj _ _) fun r _ => ?_
  --> p : ℕ;  x✝² : p < 2;  q : ℕ;  x✝¹ : q < 2;  r : ℕ;  x✝ : r < 2
  --> ⊢ 0 ≤ QQ μ κ l (proj 0 r (proj 2 q (proj 3 p φ)))
  have := h (4 * r + 2 * q + p) (by omega)
  --> this : 0 ≤ QQ μ κ l (proj 0 ((4 * r + 2 * q + p) / 4) (proj 2 ((4 * r + 2 * q + p) / 2) (proj 3 (4 * r + 2 * q + p) φ)))
  rwa [md (i := 0) (q := r) (by omega), md (i := 2) (q := q) (by omega), md (i := 3) (q := p) (by omega)] at this

lemma Lower.use {b} (h : Lower μ κ l b) (T : Test φ) : 0 ≤ QQ μ κ l (proj 0 (b / 4) (proj 2 (b / 2) (proj 3 b φ))) :=
  h _ (((T.proj _ _).proj _ _).proj _ _) ⟨par_proj _ _, (par_proj _ _).proj _ _, ((par_proj _ _).proj _ _).proj _ _⟩

lemma Lower.mono {b l'} (h : Lower μ κ l' b) (e : l ≤ l') : Lower μ κ l b :=
  fun φ T S => (h φ T S).trans (T.fam.mono μ le_rfl e)

def Anti (φ : E → ℝ) : Prop := ∀ z, φ (flip 3 (flip 2 z)) = -φ z

lemma triplet_lower (h : ∀ b < 8, (b / 2 + b) % 2 = 1 → Lower μ κ l b) (T : Test φ) (A : Anti φ) : 0 ≤ QQ μ κ l φ := by
  refine by_sectors T fun b hb => ?_
  --> b : ℕ;  hb : b < 8  ⊢ 0 ≤ QQ μ κ l (proj 0 (b / 4) (proj 2 (b / 2) (proj 3 b φ)))
  by_cases e : (b / 2 + b) % 2 = 1
  --> e : (b / 2 + b) % 2 = 1
  · exact (h b hb e).use T
  --> e : ¬(b / 2 + b) % 2 = 1
  have : proj 2 (b / 2) (proj 3 b φ) = fun _ => 0 := funext fun z => by
    --> z : E  ⊢ proj 2 (b / 2) (proj 3 b φ) z = 0
    have h1 := A (flip 2 z)
    --> h1 : φ (flip 3 (flip 2 (flip 2 z))) = -φ (flip 2 z)
    rw [show flip 2 (flip 2 z) = z from funext fun j => by unfold flip; split_ifs <;> simp] at h1
    --> h1 : φ (flip 3 z) = -φ (flip 2 z)
    simp only [proj, A z, h1]
    --> ⊢ 1 / 2 * (1 / 2 * (φ z + (-1) ^ b * -φ (flip 2 z)) + (-1) ^ (b / 2) * (1 / 2 * (φ (flip 2 z) + (-1) ^ b * -φ z))) = 0
    rw [neg_one_pow_eq_pow_mod_two (n := b / 2), show b / 2 % 2 = b % 2 by omega, ← neg_one_pow_eq_pow_mod_two]
    --> ⊢ 1 / 2 * (1 / 2 * (φ z + (-1) ^ b * -φ (flip 2 z)) + (-1) ^ b * (1 / 2 * (φ (flip 2 z) + (-1) ^ b * -φ z))) = 0
    rcases neg_one_pow_eq_or ℝ b with h | h <;> rw [h] <;> ring
  --> this : proj 2 (b / 2) (proj 3 b φ) = fun x => 0
  rw [this]; unfold proj; /-> ⊢ 0 ≤ QQ μ κ l fun z => 1 / 2 * ((fun x => 0) z + (-1) ^ (b / 4) * (fun x => 0) (flip 0 z)) -/ simp [QQ, Av, dens, pd]

abbrev P := Fin 2 → Space

def chart {κ : ℝ} (h : κ ≠ 0) : E ≃L[ℝ] P := LinearEquiv.toContinuousLinearEquiv
  { toFun := fun z => ![!₂[κ / 2 * (z 0 + z 2), κ / 2 * (z 1 + z 3)], !₂[κ / 2 * (z 0 - z 2), κ / 2 * (z 1 - z 3)]]
    invFun := fun x => ![(x 0 0 + x 1 0) / κ, (x 0 1 + x 1 1) / κ, (x 0 0 - x 1 0) / κ, (x 0 1 - x 1 1) / κ]
    map_add' := fun x y => by ext i k; /-> i : Fin (Nat.succ 1);  k : Fin 2  ⊢ (![!₂[κ / 2 * ((x + y) 0 + (x + y) 2), κ / 2 * ((x + y) 1 + (x + y) 3)], !₂[κ / 2 * ((x + y) 0 - (x + y) 2), κ / 2 * ((x + y) 1 - (x + y) 3)]] i).ofLp k = ((![!₂[κ / 2 * (x 0 + x 2), κ / 2 * (x 1 + x 3)], !₂[κ / 2 * (x 0 - x 2), κ / 2 * (x 1 - x 3)]] + ![!₂[κ / 2 * (y 0 + y 2), κ / 2 * (y 1 + y 3)], !₂[κ / 2 * (y 0 - y 2), κ / 2 * (y 1 - y 3)]]) i).ofLp k -/ fin_cases i <;> fin_cases k <;> simp <;> ring
    map_smul' := fun x y => by ext i k; /-> i : Fin (Nat.succ 1);  k : Fin 2  ⊢ (![!₂[κ / 2 * ((x • y) 0 + (x • y) 2), κ / 2 * ((x • y) 1 + (x • y) 3)], !₂[κ / 2 * ((x • y) 0 - (x • y) 2), κ / 2 * ((x • y) 1 - (x • y) 3)]] i).ofLp k = (((RingHom.id ℝ) x • ![!₂[κ / 2 * (y 0 + y 2), κ / 2 * (y 1 + y 3)], !₂[κ / 2 * (y 0 - y 2), κ / 2 * (y 1 - y 3)]]) i).ofLp k -/ fin_cases i <;> fin_cases k <;> simp <;> ring
    left_inv := fun z => by ext i; /-> i : Fin (Nat.succ 3)  ⊢ (fun x => ![((x 0).ofLp 0 + (x 1).ofLp 0) / κ, ((x 0).ofLp 1 + (x 1).ofLp 1) / κ, ((x 0).ofLp 0 - (x 1).ofLp 0) / κ, ((x 0).ofLp 1 - (x 1).ofLp 1) / κ]) ((fun z => ![!₂[κ / 2 * (z 0 + z 2), κ / 2 * (z 1 + z 3)], !₂[κ / 2 * (z 0 - z 2), κ / 2 * (z 1 - z 3)]]) z) i = z i -/ fin_cases i <;> simp <;> field_simp <;> ring
    right_inv := fun x => by ext i k; fin_cases i <;> fin_cases k <;> simp <;> field_simp <;> ring }

lemma chart_apply (h : κ ≠ 0) (z : E) :
    chart h z = ![!₂[κ / 2 * (z 0 + z 2), κ / 2 * (z 1 + z 3)], !₂[κ / 2 * (z 0 - z 2), κ / 2 * (z 1 - z 3)]] := rfl

lemma chart_swap (h : κ ≠ 0) (z : E) : chart h (flip 3 (flip 2 z)) = chart h z ∘ Equiv.swap 0 1 := by
  ext i k; /-> i k : Fin 2  ⊢ ((chart h) (flip 3 (flip 2 z)) i).ofLp k = (((chart h) z ∘ ⇑(Equiv.swap 0 1)) i).ofLp k -/ fin_cases i <;> fin_cases k <;> simp [chart_apply, flip, sub_eq_add_neg]

lemma chart_energy (hκ : 0 < κ) (hω : frequency = 2 / κ ^ 2) (ha : offset ≠ 0) (hμ : μ = frequency * offset ^ 2) :
    ∃ C, 0 < C ∧ ∀ (ψ : P → ℝ) l, Test (ψ ∘ chart hκ.ne') →
      energy ψ - frequency / 2 * l * ∫ x, ψ x ^ 2 = C * QQ μ κ l (ψ ∘ chart hκ.ne') := by
  set e := chart hκ.ne' with he
  --> ⊢ ∃ C, 0 < C ∧ ∀ (ψ : P → ℝ) (l : ℝ), Test (ψ ∘ ⇑e) → … = C * QQ μ κ l (ψ ∘ ⇑e)
  obtain ⟨C, C0, hC⟩ : ∃ C : ℝ, 0 < C ∧ ∀ f : P → ℝ, ∫ x, f x = C * ∫ z, f (e z) := by
    have : (volume : Measure P).IsAddHaarMeasure := Measure.pi.isAddHaarMeasure _
    have : (Measure.map e volume).IsAddHaarMeasure := e.isAddHaarMeasure_map _
    refine ⟨Measure.addHaarScalarFactor volume (Measure.map e volume), Measure.addHaarScalarFactor_pos_of_isAddHaarMeasure _ _, fun f => ?_⟩
    --> f : P → ℝ
    --> ⊢ ∫ (x : P), f x = ↑(volume.addHaarScalarFactor (Measure.map (⇑e) volume)) * ∫ (z : E), f (e z)
    conv_lhs => rw [Measure.isAddLeftInvariant_eq_smul volume (Measure.map e volume)]
    --> ⊢ ∫ (x : P), f x ∂volume.addHaarScalarFactor (Measure.map (⇑e) volume) • Measure.map (⇑e) volume = …
    rw [integral_smul_nnreal_measure]
    --> ⊢ … • ∫ (x : P), f x ∂Measure.map (⇑e) volume = …
    exact congrArg _ (e.toHomeomorph.measurableEmbedding.integral_map f)
  refine ⟨C / κ ^ 2, by positivity, fun ψ l T => ?_⟩
  --> ψ : P → ℝ;  l : ℝ;  T : Test (ψ ∘ ⇑e)
  --> ⊢ energy ψ - frequency / 2 * l * ∫ (x : P), ψ x ^ 2 = C / κ ^ 2 * QQ μ κ l (ψ ∘ ⇑e)
  have h0 : energy ψ = C / κ ^ 2 * QQ μ κ 0 (ψ ∘ e) := by
    rw [energy, hC, div_eq_mul_inv, mul_assoc, QQ, Av, ← integral_const_mul (κ ^ 2)⁻¹]; congr 1
    --> ⊢ ∫ (z : E), kinetic ψ (e z) + potential (e z) * ψ (e z) ^ 2 = ∫ (a : E), (κ ^ 2)⁻¹ * (dens μ κ 0 (fun x => ψ ∘ ⇑e) (fun i x => pd i (ψ ∘ ⇑e)) (fun x => ψ ∘ ⇑e) (fun i x => pd i (ψ ∘ ⇑e)) 0 a / rr 0 a)
    refine integral_congr_ae ?_
    --> ⊢ (fun z => …) =ᵐ[volume] fun a => …
    filter_upwards [ae_ne 3] with z hz
    --> z : E;  hz : z 3 ≠ 0
    --> ⊢ … = (κ ^ 2)⁻¹ * (dens μ κ 0 (fun x => ψ ∘ ⇑e) (fun i x => pd i (ψ ∘ ⇑e)) (fun x => ψ ∘ ⇑e) (fun i x => pd i (ψ ∘ ⇑e)) 0 z / rr 0 z)
    have r := rr_pos hz
    --> r : 0 < rr 0 z
    let v (i k : Fin 2) : P := Pi.single i (EuclideanSpace.single k 1)
    have d : ∀ j, pd j (ψ ∘ e) z = fderiv ℝ ψ (e z) ((κ / 2) • ![v 0 0 + v 1 0, v 0 1 + v 1 1, v 0 0 - v 1 0, v 0 1 - v 1 1] j) := fun j => by
      --> j : Fin 4
      --> ⊢ pd j (ψ ∘ ⇑e) z = (fderiv ℝ ψ (e z)) ((κ / 2) • ![v 0 0 + v 1 0, v 0 1 + v 1 1, v 0 0 - v 1 0, v 0 1 - v 1 1] j)
      rw [pd, e.comp_right_fderiv, ContinuousLinearMap.comp_apply]; congr 1
      --> ⊢ ↑e (Pi.single j 1) = (κ / 2) • ![v 0 0 + v 1 0, v 0 1 + v 1 1, v 0 0 - v 1 0, v 0 1 - v 1 1] j
      ext i k; /-> i k : Fin 2  ⊢ (↑e (Pi.single j 1) i).ofLp k = (((κ / 2) • …) i).ofLp k -/ fin_cases j <;> fin_cases i <;> fin_cases k <;> simp [he, chart_apply, v]
    have n : ‖e z 1 - e z 0‖ = κ * rr 0 z := by
      rw [EuclideanSpace.norm_eq, ← Real.sqrt_sq (by positivity : 0 ≤ κ * rr 0 z), mul_pow, rr_sq]; congr 1
      --> ⊢ ∑ i, ‖(e z 1 - e z 0).ofLp i‖ ^ 2 = κ ^ 2 * (z 2 ^ 2 + z 3 ^ 2)
      simp [he, chart_apply]; /-> ⊢ (κ / 2 * (z 0 - z 2) - κ / 2 * (z 0 + z 2)) ^ 2 + (κ / 2 * (z 1 - z 3) - κ / 2 * (z 1 + z 3)) ^ 2 = κ ^ 2 * (z 2 ^ 2 + z 3 ^ 2) -/ ring
    have p : potential (e z) = (κ ^ 2)⁻¹ * (VV μ z + κ / rr 0 z) := by
      rw [potential, Fin.sum_univ_two, show Finset.Iio (0 : Fin 2) = ∅ by decide, show Finset.Iio (1 : Fin 2) = {0} by decide,
        Finset.sum_singleton, n]
      --> ⊢ ∑ j ∈ ∅, 1 / ‖e z 0 - e z j‖ + well (e z 0) + (1 / (κ * rr 0 z) + well (e z 1)) = (κ ^ 2)⁻¹ * (VV μ z + κ / rr 0 z)
      simp [well, he, chart_apply, VV, hμ, hω]; field_simp; ring
    simp only [p, dens, d, kinetic, Fin.sum_univ_four, Fin.sum_univ_two, Matrix.cons_val, map_smul, map_add, map_sub, smul_eq_mul, v, Function.comp]
    field_simp; ring
  have h1 := Av_lin (T.fam.dens T.fam μ κ 0) (Mod.rho.rap (T.fam.3.mul T.fam.3)) (-l)
  --> h1 : (Av fun z => dens μ κ 0 (fun x => ψ ∘ ⇑e) (fun i x => pd i (ψ ∘ ⇑e)) (fun x => ψ ∘ ⇑e) (fun i x => pd i (ψ ∘ ⇑e)) 0 z + -l * (rr 0 z * ((ψ ∘ ⇑e) z * (ψ ∘ ⇑e) z))) = Av (dens μ κ 0 (fun x => ψ ∘ ⇑e) (fun i x => pd i (ψ ∘ ⇑e)) (fun x => ψ ∘ ⇑e) (fun i x => pd i (ψ ∘ ⇑e)) 0) + -l * Av fun z => rr 0 z * ((ψ ∘ ⇑e) z * (ψ ∘ ⇑e) z)
  rw [Av_rho] at h1
  --> h1 : … = … + -l * ∫ (z : E), (ψ ∘ ⇑e) z * (ψ ∘ ⇑e) z
  have h2 : QQ μ κ l (ψ ∘ e) = QQ μ κ 0 (ψ ∘ e) + -l * ∫ z, ψ (e z) * ψ (e z) := by
    refine Eq.trans ?_ h1
    --> ⊢ QQ μ κ l (ψ ∘ ⇑e) = Av fun z => dens μ κ 0 (fun x => ψ ∘ ⇑e) (fun i x => pd i (ψ ∘ ⇑e)) (fun x => ψ ∘ ⇑e) (fun i x => pd i (ψ ∘ ⇑e)) 0 z + -l * (rr 0 z * ((ψ ∘ ⇑e) z * (ψ ∘ ⇑e) z))
    unfold QQ; congr 1; ext z; unfold dens; /-> z : E  ⊢ rr 0 z * (∑ i, (fun i x => pd i (ψ ∘ ⇑e)) i 0 z * (fun i x => pd i (ψ ∘ ⇑e)) i 0 z + (VV μ z - l) * ((fun x => ψ ∘ ⇑e) 0 z * (fun x => ψ ∘ ⇑e) 0 z)) + κ * ((fun x => ψ ∘ ⇑e) 0 z * (fun x => ψ ∘ ⇑e) 0 z) = rr 0 z * (∑ i, (fun i x => pd i (ψ ∘ ⇑e)) i 0 z * (fun i x => pd i (ψ ∘ ⇑e)) i 0 z + (VV μ z - 0) * ((fun x => ψ ∘ ⇑e) 0 z * (fun x => ψ ∘ ⇑e) 0 z)) + κ * ((fun x => ψ ∘ ⇑e) 0 z * (fun x => ψ ∘ ⇑e) 0 z) + … -/ ring
  rw [h0, h2, hC, hω]; simp only [pow_two (ψ _)]; /-> ⊢ C / κ ^ 2 * QQ μ κ 0 (ψ ∘ ⇑e) - 2 / κ ^ 2 / 2 * l * (C * ∫ (z : E), ψ (e z) * ψ (e z)) = C / κ ^ 2 * (QQ μ κ 0 (ψ ∘ ⇑e) + -l * ∫ (z : E), ψ (e z) * ψ (e z)) -/ ring

theorem claims (hκ : 0 < κ) (hω : frequency = 2 / κ ^ 2) (ha : offset ≠ 0) (hμ : μ = frequency * offset ^ 2)
    {sl su tl tu lo hi : ℝ} {b : ℕ} (hb : (b / 2 + b) % 2 = 1) (h1 : ∀ b < 8, Lower μ κ sl b) (h2 : Upper μ κ su 0)
    (h3 : ∀ b < 8, (b / 2 + b) % 2 = 1 → Lower μ κ tl b) (h4 : Upper μ κ tu b)
    (hlo : lo = frequency / 2 * tl - frequency / 2 * su) (hhi : hi = frequency / 2 * tu - frequency / 2 * sl) :
    Claim lo ∧ ¬Claim hi := by
  obtain ⟨C, C0, hC⟩ := chart_energy hκ hω ha hμ
  --> C : ℝ;  C0 : 0 < C
  --> hC : ∀ (ψ : P → ℝ) (l : ℝ), Test (ψ ∘ ⇑(chart ⋯)) → energy ψ - frequency / 2 * l * ∫ (x : P), ψ x ^ 2 = C * QQ μ κ l (ψ ∘ ⇑(chart ⋯))
  have sw := chart_swap hκ.ne'
  --> sw : ∀ (z : E), (chart ⋯) (flip 3 (flip 2 z)) = (chart ⋯) z ∘ ⇑(Equiv.swap 0 1)
  generalize chart hκ.ne' = e at *
  --> e : E ≃L[ℝ] P;  hC : ∀ (ψ : P → ℝ) (l : ℝ), Test (ψ ∘ ⇑e) → … = C * QQ μ κ l (ψ ∘ ⇑e)
  --> sw : ∀ (z : E), e (flip 3 (flip 2 z)) = e z ∘ ⇑(Equiv.swap 0 1)
  have test : ∀ {n ψ}, IsState 2 n ψ → Test (ψ ∘ e) := fun h => ⟨h.1.comp e.contDiff, h.2.1.comp_homeomorph e.toHomeomorph⟩
  have low : ∀ {n ψ l}, IsState 2 n ψ → 0 ≤ QQ μ κ l (ψ ∘ e) → frequency / 2 * l ≤ energy ψ := fun {n ψ l} h q => by
    --> n : ℕ;  ψ : (Fin 2 → Space) → ℝ;  l : ℝ;  h : IsState 2 n ψ;  q : 0 ≤ QQ μ κ l (ψ ∘ ⇑e)
    --> ⊢ frequency / 2 * l ≤ energy ψ
    have := hC ψ l (test h)
    --> this : energy ψ - frequency / 2 * l * ∫ (x : P), ψ x ^ 2 = C * QQ μ κ l (ψ ∘ ⇑e)
    rw [h.2.2.2] at this; /-> this : energy ψ - frequency / 2 * l * 1 = C * QQ μ κ l (ψ ∘ ⇑e) -/ linarith [mul_nonneg C0.le q]
  have up : ∀ {φ l}, Test φ → QQ μ κ l φ < 0 → ∃ ψ : P → ℝ, ContDiff ℝ (⊤ : ℕ∞) ψ ∧ HasCompactSupport ψ ∧ ∫ x, ψ x ^ 2 = 1 ∧
      energy ψ < frequency / 2 * l ∧ ∃ c, ∀ z, ψ (e z) = c * φ z := by
    intro φ l T q
    --> φ : E → ℝ;  l : ℝ;  T : Test φ;  q : QQ μ κ l φ < 0
    obtain ⟨χ, sm, cs, rfl⟩ : ∃ χ : P → ℝ, ContDiff ℝ (⊤ : ℕ∞) χ ∧ HasCompactSupport χ ∧ φ = χ ∘ e :=
      ⟨φ ∘ e.symm, T.1.comp e.symm.contDiff, T.2.comp_homeomorph e.symm.toHomeomorph, by ext z; /-> z : E  ⊢ φ z = ((φ ∘ ⇑e.symm) ∘ ⇑e) z -/ simp⟩
    --> ⊢ ∃ ψ, ContDiff ℝ (↑⊤) ψ ∧ HasCompactSupport ψ ∧ ∫ (x : P), ψ x ^ 2 = 1 ∧ energy ψ < frequency / 2 * l ∧ ∃ c, ∀ (z : E), ψ (e z) = c * (χ ∘ ⇑e) z
    have neg := (hC χ l T).trans_lt (mul_neg_of_pos_of_neg C0 q)
    --> neg : energy χ - frequency / 2 * l * ∫ (x : P), χ x ^ 2 < 0
    obtain ⟨x, hx⟩ : ∃ x, χ x ≠ 0 := by
      by_contra! h; rw [show χ = fun _ => 0 from funext h] at neg; /-> neg : (energy fun x => 0) - frequency / 2 * l * ∫ (x : P), (fun x => 0) x ^ 2 < 0;  h : ∀ (x : P), χ x = 0  ⊢ False -/ simp [energy, kinetic] at neg
    have pos : 0 < ∫ x, χ x ^ 2 := (sm.continuous.pow 2).integral_pos_of_hasCompactSupport_nonneg_nonzero (x := x)
      (cs.comp_left (g := (· ^ 2)) (by simp)) (fun x => sq_nonneg (χ x)) (by simpa using hx)
    obtain ⟨c, hc⟩ : ∃ c : ℝ, c ^ 2 = (∫ x, χ x ^ 2)⁻¹ := ⟨√_, Real.sq_sqrt (by positivity)⟩
    refine ⟨fun x => c * χ x, contDiff_const.mul sm, cs.mul_left, ?_, ?_, c, fun _ => rfl⟩
    --> ⊢ ∫ (x : P), (fun x => c * χ x) x ^ 2 = 1
    · simp only [mul_pow, integral_const_mul, hc]; /-> ⊢ (∫ (x : P), χ x ^ 2)⁻¹ * ∫ (a : P), χ a ^ 2 = 1 -/ exact inv_mul_cancel₀ pos.ne'
    --> ⊢ (energy fun x => c * χ x) < frequency / 2 * l
    · have : energy (fun x => c * χ x) = c ^ 2 * energy χ := by
        rw [energy, energy, ← integral_const_mul]; congr 1; ext x
        --> hx : χ x✝ ≠ 0;  x : Fin 2 → Space
        --> ⊢ kinetic (fun x => c * χ x) x + potential x * (c * χ x) ^ 2 = c ^ 2 * (kinetic χ x + potential x * χ x ^ 2)
        simp only [kinetic, fderiv_const_mul (sm.differentiable (by simp) x), Fin.sum_univ_two]; simp; ring
      rw [this, hc, inv_mul_lt_iff₀ pos]; /-> ⊢ energy χ < (∫ (x : P), χ x ^ 2) * (frequency / 2 * l) -/ linarith
  constructor
  --> ⊢ Claim lo
  · intro ψ h
    --> ψ : (Fin 2 → Space) → ℝ;  h : IsState 2 2 ψ  ⊢ ∃ φ, IsState 2 1 φ ∧ energy φ + lo ≤ energy ψ
    obtain ⟨φ, T, -, q⟩ := h2
    --> φ : E → ℝ;  T : Test φ;  q : QQ μ κ su φ < 0
    obtain ⟨χ, a1, a2, a3, a4, -⟩ := up T q
    --> χ : P → ℝ;  a1 : ContDiff ℝ (↑⊤) χ;  a2 : HasCompactSupport χ;  a3 : ∫ (x : P), χ x ^ 2 = 1
    --> a4 : energy χ < frequency / 2 * su
    refine ⟨χ, ⟨a1, a2, fun i j h1 h2 => by omega, a3⟩, ?_⟩
    --> ⊢ energy χ + lo ≤ energy ψ
    have := low h (triplet_lower h3 (test h) fun z => by
      --> z : E  ⊢ (ψ ∘ ⇑e) (flip 3 (flip 2 z)) = -(ψ ∘ ⇑e) z
      simp only [Function.comp_apply, sw]; /-> ⊢ ψ (e z ∘ ⇑(Equiv.swap 0 1)) = -ψ (e z) -/ exact h.2.2.1 0 1 (by decide) (by decide) _)
    --> this : frequency / 2 * tl ≤ energy ψ
    linarith
  --> ⊢ ¬Claim hi
  · intro h
    --> h : Claim hi  ⊢ False
    obtain ⟨φ, T, S, q⟩ := h4
    --> φ : E → ℝ;  T : Test φ;  S : Sec b φ;  q : QQ μ κ tu φ < 0
    obtain ⟨χ, a1, a2, a3, a4, c, a5⟩ := up T q
    --> χ : P → ℝ;  a1 : ContDiff ℝ (↑⊤) χ;  a2 : HasCompactSupport χ;  a3 : ∫ (x : P), χ x ^ 2 = 1
    --> a4 : energy χ < frequency / 2 * tu;  c : ℝ;  a5 : ∀ (z : E), χ (e z) = c * φ z
    have anti : ∀ x, χ (x ∘ Equiv.swap 0 1) = -χ x := fun x => by
      --> x : Fin 2 → Space  ⊢ χ (x ∘ ⇑(Equiv.swap 0 1)) = -χ x
      obtain ⟨z, rfl⟩ := e.surjective x
      --> z : E  ⊢ χ (e z ∘ ⇑(Equiv.swap 0 1)) = -χ (e z)
      rw [← sw, a5, a5, S.2.2, S.2.1]
      --> ⊢ c * ((-1) ^ b * ((-1) ^ (b / 2) * φ z)) = -(c * φ z)
      linear_combination c * φ z * (Nat.odd_iff.2 hb).neg_one_pow (α := ℝ)
    obtain ⟨ψ, s, le⟩ := h χ ⟨a1, a2, fun i j h1 _ => by
      --> i j : Fin 2;  h1 : i ≠ j;  x✝ : ↑i < 2 ↔ ↑j < 2
      --> ⊢ ∀ (x : Fin 2 → Space), χ (x ∘ ⇑(Equiv.swap i j)) = -χ x
      fin_cases i <;> fin_cases j
      --> h1 : (fun i => i) ⟨0, ⋯⟩ ≠ (fun i => i) ⟨0, ⋯⟩
      --> x✝ : ↑((fun i => i) ⟨0, ⋯⟩) < 2 ↔ ↑((fun i => i) ⟨0, ⋯⟩) < 2
      --> ⊢ ∀ (x : Fin 2 → Space), χ (x ∘ ⇑(Equiv.swap ((fun i => i) ⟨0, ⋯⟩) ((fun i => i) ⟨0, ⋯⟩))) = -χ x
      exacts [(h1 rfl).elim, anti, by rw [Equiv.swap_comm]; exact anti, (h1 rfl).elim], a3⟩
    --> ψ : (Fin 2 → Space) → ℝ;  s : IsState 2 1 ψ;  le : energy ψ + hi ≤ energy χ
    have := low s (by_sectors (test s) fun b hb => (h1 b hb).use (test s))
    --> this : frequency / 2 * sl ≤ energy ψ
    linarith

end QD
end

/-! # From the numerical facts to the bounds -/
noncomputable section
namespace QD
open Finset
open Numerics (mu kappa sigma scale tilt role level spare low up M W eta fa coefficient side box part)

lemma gm_num (k : ℕ) : Numerics.gm k = gm k := by
  induction k using Nat.strong_induction_on with
  | _ k ih =>
    --> ih : ∀ m < k, Numerics.gm m = gm m
    rw [Numerics.gm]
    --> ⊢ (if k = 0 then √Real.pi / 2 else if k = 1 then 1 / 2 else (↑(k - 2) + 1) / 2 * Numerics.gm (k - 2)) = gm k
    rcases k with _ | _ | k
    --> ih : ∀ m < 0, Numerics.gm m = gm m
    --> ⊢ (if 0 = 0 then √Real.pi / 2 else if 0 = 1 then 1 / 2 else (↑(0 - 2) + 1) / 2 * Numerics.gm (0 - 2)) = gm 0
    · simp [gm_zero]
    --> ih : ∀ m < 0 + 1, Numerics.gm m = gm m
    --> ⊢ (if 0 + 1 = 0 then √Real.pi / 2 else if 0 + 1 = 1 then 1 / 2 else (↑(0 + 1 - 2) + 1) / 2 * Numerics.gm (0 + 1 - 2)) = gm (0 + 1)
    · simp [gm_one]
    --> ih : ∀ m < k + 1 + 1, Numerics.gm m = gm m
    --> ⊢ (if k + 1 + 1 = 0 then √Real.pi / 2 else if k + 1 + 1 = 1 then 1 / 2 else (↑(k + 1 + 1 - 2) + 1) / 2 * Numerics.gm (k + 1 + 1 - 2)) = gm (k + 1 + 1)
    · simp [gm_step k, ih k (by omega)]

lemma rho_num (c s r : ℕ) : Numerics.rho c s r = RR (Numerics.pB c s) (Numerics.pD c s) (Numerics.pB c r) (Numerics.pD c r) := by
  rw [RR_eq Numerics.hc (fun i => by rw [Numerics.hc]; rfl) (fun n i => by rw [Numerics.hc]; /-> n i : ℕ  ⊢ (if n + 1 = 0 then if i = 0 then 1 / √√Real.pi else 0 else ((if i = 0 then 0 else Numerics.hc (n + 1 - 1) (i - 1)) - Numerics.hs (n + 1 - 1) * Numerics.hc (n + 1 - 1 - 1) i) / Numerics.hs (n + 1)) = ((if i = 0 then 0 else Numerics.hc n (i - 1)) - hs n * Numerics.hc (n - 1) i) / hs (n + 1) -/ rfl)]
  --> ⊢ Numerics.rho c s r = ∑ j ∈ range (Numerics.pD c s + 1), Numerics.hc (Numerics.pD c s) j * ∑ j' ∈ range (Numerics.pD c r + 1), Numerics.hc (Numerics.pD c r) j' * ∑ i ∈ range (Numerics.pB c s + 1), Numerics.hc (Numerics.pB c s) i * ∑ i' ∈ range (Numerics.pB c r + 1), Numerics.hc (Numerics.pB c r) i' * mom (i + i') (j + j')
  simp only [Numerics.rho, Numerics.halfRho, Numerics.mom, gm_num, mom]

lemma mu_pos (F : Facts) : 0 < mu := mul_pos F.1.1 (pow_pos F.1.2.1 2)

lemma squares_eq (p q r s d : ℕ) : Numerics.squares p q r s d = ∑ a ∈ range Numerics.N, ∑ b ∈ range (Numerics.N - (a + d + 2)),
    (Q1 mu (spike p q) a b * Q1 mu (spike r s) a b + Q2 (spike p q) a b * Q2 (spike r s) a b) := by
  have s0 : ∀ p q a b, a ≠ p → spike p q a b = 0 := fun p q a b h => if_neg (by omega)
  have z : ∀ p q a b, a + 2 < p ∨ p + 2 < a → Q1 mu (spike p q) a b = 0 ∧ Q2 (spike p q) a b = 0 := fun p q a b h => by
    --> a b : ℕ;  h : a + 2 < p ∨ p + 2 < a  ⊢ Q1 mu (spike p q) a b = 0 ∧ Q2 (spike p q) a b = 0
    simp (disch := omega) [Q1, Q2, UU, s0]
  refine sum_congr rfl fun a _ => ?_
  --> a : ℕ;  x✝ : a ∈ range Numerics.N
  --> ⊢ (if a + 2 < p ∨ p + 2 < a ∨ a + 2 < r ∨ r + 2 < a then 0 else ∑ y ∈ range (Numerics.N - (a + d + 2)), (Numerics.Q1 p q a y * Numerics.Q1 r s a y + Numerics.Q2 p q a y * Numerics.Q2 r s a y)) = …
  split_ifs with h
  --> h : a + 2 < p ∨ p + 2 < a ∨ a + 2 < r ∨ r + 2 < a
  --> ⊢ 0 = ∑ b ∈ range (Numerics.N - (a + d + 2)), (Q1 mu (spike p q) a b * Q1 mu (spike r s) a b + Q2 (spike p q) a b * Q2 (spike r s) a b)
  · refine (sum_eq_zero fun b _ => ?_).symm
    --> b : ℕ;  x✝ : b ∈ range (Numerics.N - (a + d + 2))
    --> ⊢ Q1 mu (spike p q) a b * Q1 mu (spike r s) a b + Q2 (spike p q) a b * Q2 (spike r s) a b = 0
    rcases or_assoc.2 h with h | h <;> simp [z _ _ _ _ h]
  --> h : ¬(a + 2 < p ∨ p + 2 < a ∨ a + 2 < r ∨ r + 2 < a)
  --> ⊢ ∑ y ∈ range (Numerics.N - (a + d + 2)), (Numerics.Q1 p q a y * Numerics.Q1 r s a y + Numerics.Q2 p q a y * Numerics.Q2 r s a y) = ∑ b ∈ range (Numerics.N - (a + d + 2)), (Q1 mu (spike p q) a b * Q1 mu (spike r s) a b + Q2 (spike p q) a b * Q2 (spike r s) a b)
  · rfl

lemma gap_num (F : Facts) {b : ℕ} (hb : b < 8) :
    0 < spare b ∧ ∃ G, R0 G ∧ Gap mu (kappa - spare b) (level b) b G ∧ (role b ≠ 2 → G = fun _ => 0) := by
  obtain ⟨h1, h2, h3, h4, h5, h6, h7⟩ := F.2.2.1 b hb
  --> h1 : 0 < spare b;  h2 : spare b < kappa;  h3 : 4 * mu + level b ≤ 2 * ↑Numerics.N + 4
  --> h4 : ∀ p < Numerics.modes b, Numerics.mA b p + Numerics.mB b p + Numerics.mD b p < Numerics.N
  --> h5 : ∀ x < Numerics.N, ∀ y < Numerics.N, ∀ z < Numerics.N, ¬(x + y + z < Numerics.N ∧ x % 2 = b / 4 % 2 ∧ y % 2 = b / 2 % 2 ∧ z % 2 = b % 2) ∨ (∑ p ∈ range (Numerics.modes b), if x = Numerics.mA b p ∧ y = Numerics.mB b p ∧ z = Numerics.mD b p then 1 else 0) = 1
  --> h6 : ∑ p ∈ range (Numerics.modes b), Numerics.lift b p ^ 2 ≤ 2
  --> h7 : Numerics.psd (Numerics.modes b) fun p q => Numerics.below b p q
  have gram := F.2.1 (b % 4) (by omega)
  --> gram : Numerics.psd (Numerics.pairs (b % 4)) fun t u => (if t = u then 1 else 0) - ∑ s ∈ range (Numerics.pairs (b % 4)), Numerics.frame (b % 4) t s * Numerics.rhoFrame (b % 4) s u
  simp only [Numerics.below, squares_eq] at h7
  simp only [Numerics.rhoFrame, rho_num] at gram
  --> gram : Numerics.psd (Numerics.pairs (b % 4)) fun t u => (if t = u then 1 else 0) - ∑ x ∈ range (Numerics.pairs (b % 4)), Numerics.frame (b % 4) t x * ∑ x_1 ∈ range (Numerics.pairs (b % 4)), RR (Numerics.pB (b % 4) x) (Numerics.pD (b % 4) x) (Numerics.pB (b % 4) x_1) (Numerics.pD (b % 4) x_1) * Numerics.frame (b % 4) u x_1
  obtain ⟨G, g1, g2, g3⟩ := gap_of_matrix (mu_pos F) (sub_pos.2 h2).le (blk := b) (K := Numerics.pairs (b % 4)) (Numerics.mA b) (Numerics.mB b) (Numerics.mD b)
    (Numerics.pB (b % 4)) (Numerics.pD (b % 4)) (Numerics.frame (b % 4)) (Numerics.bazley b) (Numerics.lift b) h3 h4
    (fun x y z a1 a2 a3 a4 => (h5 x (by omega) y (by omega) z (by omega)).neg_resolve_left ⟨a1, a2, a3, a4⟩)
    (fun t s h => if_pos h) (fun _ _ => rfl) gram h6 h7
  --> G : E → ℝ;  g1 : R0 G;  g2 : Gap mu (kappa - spare b) (level b) b G
  --> g3 : (∀ (p : ℕ), Numerics.lift b p = 0) → G = fun x => 0
  exact ⟨h1, G, g1, g2, fun h => g3 fun p => if_neg h⟩

lemma freud_num (F : Facts) {a p} (S : Sys 1 tilt a p) : ∀ m < 2 * M + 30, Close eta 8 (a m) (fa m) := by
  obtain ⟨h1, h2, h3, h4, h5⟩ := F.2.2.2.1
  --> h1 : 2 * M + 30 ≤ W;  h2 : Numerics.roof W + Numerics.beta W ≤ Numerics.slack W
  --> h3 : ∀ n < W + 1, 0 < Numerics.slack n ∧ (n = 0 ∨ 0 < Numerics.beta n)
  --> h4 : ∀ n < W, n = 0 ∨ |Numerics.beta (n - 1) + Numerics.beta n + Numerics.beta (n + 1) + tilt - ↑n / Numerics.beta n| + Numerics.slack (n - 1) + Numerics.slack (n + 1) < (1 + ↑n / (Numerics.roof n * Numerics.beta n)) * Numerics.slack n
  --> h5 : ∀ n < 2 * M + 30, Numerics.roof n ≤ 64 ∧ fa n ≤ 8 ∧ (n = 0 ∨ Numerics.slack n ≤ eta * 8 * fa n)
  have U : ∀ n ≤ W, a n ^ 2 ≤ Numerics.roof n := fun n hn =>
    S.enclose (W + 2 * Numerics.sweeps + 1) Numerics.sweep (fun n => by rw [Numerics.sweep]; rfl) (fun k => by rw [Numerics.sweep]; /-> n : ℕ;  hn : n ≤ W;  k : ℕ  ⊢ (if k = 0 then 0 else if 0 = 0 ∨ W + 2 * Numerics.sweeps + 1 < 0 + k then 0 else (fun S => 2 * ↑0 / (S + √(S ^ 2 + 4 * ↑0))) (Numerics.sweep (k - 1) (0 - 1) + Numerics.sweep (k - 1) (0 + 1) + tilt)) = 0 -/ simp)
      (fun k n h l => by rw [Numerics.sweep]; exact (if_neg (by omega)).trans (if_neg (by omega))) _ n (by omega)
  intro m hm
  --> m : ℕ;  hm : m < 2 * M + 30
  have near := S.near W Numerics.roof Numerics.beta Numerics.slack U (if_pos rfl) h2 h3 h4 m (by omega)
  --> near : |a m ^ 2 - Numerics.beta m| ≤ Numerics.slack m
  obtain ⟨a1, a2, a3⟩ := h5 m hm
  --> a1 : Numerics.roof m ≤ 64;  a2 : fa m ≤ 8;  a3 : m = 0 ∨ Numerics.slack m ≤ eta * 8 * fa m
  have e0 : 0 ≤ eta := by unfold Numerics.eta; /-> ⊢ 0 ≤ 1 / 2 ^ Numerics.accuracy -/ positivity
  have f0 : 0 ≤ fa m := Real.sqrt_nonneg _
  refine ⟨e0, abs_le_of_sq_le_sq' (by linarith [U m (by omega)]) (by norm_num) |> abs_le.2, by rwa [abs_of_nonneg f0], ?_⟩
  --> ⊢ |a m - fa m| ≤ eta * 8
  by_cases e : m = 0
  --> e : m = 0
  · simp [e, S.a0, Numerics.fa, Numerics.beta, e0]
  --> e : ¬m = 0
  have bp := (h3 m (by omega)).2.resolve_left e
  --> bp : 0 < Numerics.beta m
  have f1 : 0 < fa m := Real.sqrt_pos.2 bp
  have a0 := S.nonneg m
  --> a0 : 0 ≤ a m
  rw [← show fa m ^ 2 = Numerics.beta m from Real.sq_sqrt bp.le, sq_sub_sq, abs_mul, abs_of_pos (by positivity)] at near
  --> near : (a m + fa m) * |a m - fa m| ≤ Numerics.slack m
  refine le_of_mul_le_mul_right ?_ f1
  --> ⊢ |a m - fa m| * fa m ≤ eta * 8 * fa m
  linarith [a3.resolve_left e, mul_nonneg a0 (abs_nonneg (a m - fa m))]

def BB (b : ℕ) : Bands := ⟨Numerics.J0 (b % 2), Numerics.J1 (b % 2), Numerics.K0 (b % 2), Numerics.K1 (b % 2), Numerics.K2 (b % 2), Numerics.K3 (b % 2)⟩
lemma BB_eq (b : ℕ) : bands kappa scale tilt fa (b % 2) = BB b := rfl
def S2 (m : ℕ) (c d : M2) : ℝ := ∑ j ∈ range m, ∑ k ∈ range m, c j k * d j k
def WN (b : ℕ) : ℕ → M2 := WW (BB b) mu sigma scale (low b) (coefficient b)

def Sym (s : ℝ) (c : M2) : Prop := ∀ j k, c k j = s * c j k

section
variable {s : ℝ} {c g h c' g' : M2} {B : Bands}
lemma Sym.sm (S : Sym s c) : Sym s (Sm B c) := fun j k => by
  --> ⊢ Sm B c k j = s * Sm B c j k
  simp only [Sm, band]; rw [S j k, S j (k - 1), S j (k + 1), S (j - 1) k, S (j + 1) k]; /-> ⊢ (B.J0 k + B.J0 j) * (s * c j k) + (B.J1 k * (s * c j (k - 1)) + B.J1 (k + 1) * (s * c j (k + 1))) + (B.J1 j * (s * c (j - 1) k) + B.J1 (j + 1) * (s * c (j + 1) k)) = s * ((B.J0 j + B.J0 k) * c j k + (B.J1 j * c (j - 1) k + B.J1 (j + 1) * c (j + 1) k) + (B.J1 k * c j (k - 1) + B.J1 (k + 1) * c j (k + 1))) -/ ring
lemma Sym.dm (S : Sym s c) : Sym (-s) (Dm B c) := fun j k => by
  --> ⊢ Dm B c k j = -s * Dm B c j k
  simp only [Dm, band]; rw [S j k, S j (k - 1), S j (k + 1), S (j - 1) k, S (j + 1) k]; /-> ⊢ (B.J0 k - B.J0 j) * (s * c j k) + (B.J1 k * (s * c j (k - 1)) + B.J1 (k + 1) * (s * c j (k + 1))) - (B.J1 j * (s * c (j - 1) k) + B.J1 (j + 1) * (s * c (j + 1) k)) = -s * ((B.J0 j - B.J0 k) * c j k + (B.J1 j * c (j - 1) k + B.J1 (j + 1) * c (j + 1) k) - (B.J1 k * c j (k - 1) + B.J1 (k + 1) * c j (k + 1))) -/ ring
lemma Sym.w2 (S : Sym s c) (G : Sym s g) (H : Sym s h) (q4 qy : ℝ) : Sym s (W2 B q4 qy c g h) := fun j k => by
  --> ⊢ W2 B q4 qy c g h k j = s * W2 B q4 qy c g h j k
  have s1 : Sym s fun j k => q4 * Dm B (Dm B c) j k + g j k := fun j k => by simp only [S.dm.dm j k, G j k]; /-> ⊢ q4 * (- -s * Dm B (Dm B c) j k) + s * g j k = s * (q4 * Dm B (Dm B c) j k + g j k) -/ ring
  have s2 : Sym s (Xj B (Xk B c)) := fun j k => by
    --> ⊢ Xj B (Xk B c) k j = s * Xj B (Xk B c) j k
    simp only [Xj, Xk, tri, band, S _ k, S _ (k - 1), S _ (k + 1)]; ring
  have s3 : Sym s fun j k => h j k + Dm B (Dm B fun j k => q4 * Dm B (Dm B c) j k + g j k) j k + qy * Xj B (Xk B c) j k :=
    fun j k => by simp only [s1.dm.dm j k, H j k, s2 j k]; /-> ⊢ s * h j k + - -s * Dm B (Dm B fun j k => q4 * Dm B (Dm B c) j k + g j k) j k + qy * (s * Xj B (Xk B c) j k) = s * (h j k + Dm B (Dm B fun j k => q4 * Dm B (Dm B c) j k + g j k) j k + qy * Xj B (Xk B c) j k) -/ ring
  simp only [W2]; rw [s3.sm j k]
  --> ⊢ s * Sm B (fun j k => h j k + Dm B (Dm B fun j k => q4 * Dm B (Dm B c) j k + g j k) j k + qy * Xj B (Xk B c) j k) j k + Kn B c k j = s * (Sm B (fun j k => h j k + Dm B (Dm B fun j k => q4 * Dm B (Dm B c) j k + g j k) j k + qy * Xj B (Xk B c) j k) j k + Kn B c j k)
  simp only [Kn, off3, band, S _ k, S j (k - _), S j (k + _)]; ring
lemma Sym.half (S : Sym s c) (G : Sym s g) (hc : ∀ j k, k ≤ j → c' j k = c j k) (hg : ∀ j k, k ≤ j → g' j k = g j k) (m : ℕ) :
    S2 m c g = ∑ j ∈ range m, (2 * ∑ k ∈ range j, c' j k * g' j k + c' j j * g' j j) := by
  induction m with
  --> ⊢ S2 0 c g = ∑ j ∈ range 0, (2 * ∑ k ∈ range j, c' j k * g' j k + c' j j * g' j j)
  | zero => rfl
  | succ m ih =>
    --> ih : S2 m c g = ∑ j ∈ range m, (2 * ∑ k ∈ range j, c' j k * g' j k + c' j j * g' j j)
    --> ⊢ S2 (m + 1) c g = ∑ j ∈ range (m + 1), (2 * ∑ k ∈ range j, c' j k * g' j k + c' j j * g' j j)
    have a : ∑ k ∈ range m, c' m k * g' m k = ∑ k ∈ range m, c m k * g m k :=
      sum_congr rfl fun k l => by rw [hc _ _ (mem_range.1 l).le, hg _ _ (mem_range.1 l).le]
    have b : ∑ k ∈ range m, c k m * g k m = ∑ k ∈ range m, c m k * g m k := sum_congr rfl fun k _ => by rw [S m k, G k m]; /-> k : ℕ;  x✝ : k ∈ range m  ⊢ s * c m k * g k m = c m k * (s * g k m) -/ ring
    rw [sum_range_succ, ← ih, a, hc m m le_rfl, hg m m le_rfl]; simp only [S2, sum_range_succ, sum_add_distrib, b]; /-> ⊢ ∑ x ∈ range m, ∑ k ∈ range m, c x k * g x k + ∑ k ∈ range m, c m k * g m k + (∑ k ∈ range m, c m k * g m k + c m m * g m m) = ∑ x ∈ range m, ∑ k ∈ range m, c x k * g x k + (2 * ∑ k ∈ range m, c m k * g m k + c m m * g m m) -/ ring
end

lemma sym_num {b : ℕ} (hb : b < 4) (i : ℕ) : Sym ((-1) ^ (b / 2)) (coefficient b i) := fun j k => by
  --> ⊢ coefficient b i k j = (-1) ^ (b / 2) * coefficient b i j k
  unfold Numerics.coefficient
  --> ⊢ (if side b i ≤ k ∨ side b i ≤ j then 0 else if j < k then Numerics.raw b i k j else if b / 2 = 0 then Numerics.raw b i j k else if k < j then -Numerics.raw b i j k else 0) = (-1) ^ (b / 2) * if side b i ≤ j ∨ side b i ≤ k then 0 else if k < j then Numerics.raw b i j k else if b / 2 = 0 then Numerics.raw b i k j else if j < k then -Numerics.raw b i k j else 0
  rcases (by omega : b / 2 = 0 ∨ b / 2 = 1) with e | e <;> rcases lt_trichotomy j k with l | rfl | l <;>
    simp only [e] <;> split_ifs <;> first | omega | contradiction | simp

lemma part_eq {b : ℕ} (h4 : b < 4) (i : ℕ) : part b i = if S2 (box b i) (WN b i) (WN b i) ≤ Numerics.residual b i ∧
    Numerics.norm b i ≤ S2 (box b i) (coefficient b i) (Sm (BB b) (coefficient b i)) then S2 (box b i) (coefficient b i) (WN b i) else 1000000 := by
  have sc := sym_num h4
  --> sc : ∀ (i : ℕ), Sym ((-1) ^ (b / 2)) (coefficient b i)
  have sw : Sym ((-1) ^ (b / 2)) (WN b i) := (sc i).w2 (fun j k => by simp only [tri, band, sc _ j k]; /-> j k : ℕ  ⊢ G0 mu sigma scale i * ((-1) ^ (b / 2) * coefficient b i j k) + (G1 mu sigma scale i * ((-1) ^ (b / 2) * coefficient b (i - 1) j k) + G1 mu sigma scale (i + 1) * ((-1) ^ (b / 2) * coefficient b (i + 1) j k)) = (-1) ^ (b / 2) * (G0 mu sigma scale i * coefficient b i j k + (G1 mu sigma scale i * coefficient b (i - 1) j k + G1 mu sigma scale (i + 1) * coefficient b (i + 1) j k)) -/ ring)
    (fun j k => by simp only [tri, band, sc _ j k]; ring) _ _
  unfold Numerics.part
  extract_lets m e centre c before after cj ck d g f y h w n
  --> m e : ℕ;  centre : ℝ;  c before after cj ck d g f y h w n : ℕ → ℕ → ℝ
  --> ⊢ (if ∑ j ∈ range m, (2 * ∑ k ∈ range j, w j k * w j k + w j j * w j j) ≤ Numerics.residual b i ∧ Numerics.norm b i ≤ ∑ j ∈ range m, (2 * ∑ k ∈ range j, c j k * n j k + c j j * n j j) then ∑ j ∈ range m, (2 * ∑ k ∈ range j, c j k * w j k + c j j * w j j) else 1000000) = …
  have hc : ∀ j k, k ≤ j + 5 → c j k = coefficient b i j k := fun j k l => if_neg (by omega)
  have hb : ∀ j k, k ≤ j + 3 → before j k = coefficient b (i - 1) j k := fun j k l => if_neg (by omega)
  have ha : ∀ j k, k ≤ j + 3 → after j k = coefficient b (i + 1) j k := fun j k l => if_neg (by omega)
  have hj : ∀ j k, k ≤ j + 4 → cj j k = band 1 (BB b).J1 (coefficient b i · k) j := fun j k l =>
    (if_neg (by omega)).trans (by simp (disch := omega) only [hc]; /-> j k : ℕ;  l : k ≤ j + 4  ⊢ Numerics.J1 e j * coefficient b i (j - 1) k + Numerics.J1 e (j + 1) * coefficient b i (j + 1) k = band 1 (BB b).J1 (fun x => coefficient b i x k) j -/ rfl)
  have hk : ∀ j k, k ≤ j + 4 → ck j k = band 1 (BB b).J1 (coefficient b i j) k := fun j k l =>
    (if_neg (by omega)).trans (by simp (disch := omega) only [hc]; /-> j k : ℕ;  l : k ≤ j + 4  ⊢ Numerics.J1 e k * coefficient b i j (k - 1) + Numerics.J1 e (k + 1) * coefficient b i j (k + 1) = band 1 (BB b).J1 (coefficient b i j) k -/ rfl)
  have hd : ∀ j k, k ≤ j + 4 → d j k = Dm (BB b) (coefficient b i) j k := fun j k l =>
    (if_neg (by omega)).trans (by simp (disch := omega) only [hc, hj, hk]; /-> j k : ℕ;  l : k ≤ j + 4  ⊢ (Numerics.J0 e j - Numerics.J0 e k) * coefficient b i j k + band 1 (BB b).J1 (fun x => coefficient b i x k) j - band 1 (BB b).J1 (coefficient b i j) k = Dm (BB b) (coefficient b i) j k -/ rfl)
  let G : M2 := fun j k => Numerics.q4 * Dm (BB b) (Dm (BB b) (coefficient b i)) j k
    + tri (G0 mu sigma scale) (G1 mu sigma scale) (coefficient b · j k) i
  have hg : ∀ j k, k ≤ j + 3 → g j k = G j k := fun j k l =>
    (if_neg (by omega)).trans (by simp (disch := omega) only [hc, hd, hb, ha]; /-> j k : ℕ;  l : k ≤ j + 3  ⊢ (long) -/ rfl)
  have hf : ∀ j k, k ≤ j + 2 → f j k = Dm (BB b) G j k := fun j k l =>
    (if_neg (by omega)).trans (by simp (disch := omega) only [hg]; /-> j k : ℕ;  l : k ≤ j + 2  ⊢ (Numerics.J0 e j - Numerics.J0 e k) * G j k + (Numerics.J1 e j * G (j - 1) k + Numerics.J1 e (j + 1) * G (j + 1) k) - (Numerics.J1 e k * G j (k - 1) + Numerics.J1 e (k + 1) * G j (k + 1)) = Dm (BB b) G j k -/ rfl)
  have hy : ∀ j k, k ≤ j + 2 → y j k = Xk (BB b) (coefficient b i) j k := fun j k l =>
    (if_neg (by omega)).trans (by simp (disch := omega) only [hc, hk]; /-> j k : ℕ;  l : k ≤ j + 2  ⊢ Numerics.J0 e k * coefficient b i j k + band 1 (BB b).J1 (coefficient b i j) k = Xk (BB b) (coefficient b i) j k -/ rfl)
  have hh : ∀ j k, k ≤ j + 1 → h j k = tri (H0 mu sigma (low b)) (H1 mu sigma) (coefficient b · j k) i + band 2 (H2 mu sigma) (coefficient b · j k) i
      + Dm (BB b) (Dm (BB b) G) j k + Numerics.qy * Xj (BB b) (Xk (BB b) (coefficient b i)) j k := fun j k l =>
    (if_neg (by omega)).trans (by simp (disch := omega) only [hc, hb, ha, hf, hy]; /-> j k : ℕ;  l : k ≤ j + 1  ⊢ (long) -/ rfl)
  have hw : ∀ j k, k ≤ j → w j k = WN b i j k := fun j k l =>
    (if_neg (by omega)).trans (by simp (disch := omega) only [hc, hh]; /-> j k : ℕ;  l : k ≤ j  ⊢ (long) -/ rfl)
  have hn : ∀ j k, k ≤ j → n j k = Sm (BB b) (coefficient b i) j k := fun j k l => by
    --> j k : ℕ;  l : k ≤ j  ⊢ n j k = Sm (BB b) (coefficient b i) j k
    simp (disch := omega) only [n, hc, hj, hk]; /-> ⊢ (Numerics.J0 e j + Numerics.J0 e k) * coefficient b i j k + band 1 (BB b).J1 (fun x => coefficient b i x k) j + band 1 (BB b).J1 (coefficient b i j) k = Sm (BB b) (coefficient b i) j k -/ rfl
  have hc' := fun j k (l : k ≤ j) => hc j k (by omega)
  --> hc' : ∀ (j k : ℕ), k ≤ j → c j k = coefficient b i j k
  rw [sw.half sw hw hw, (sc i).half sw hc' hw, (sc i).half (sc i).sm hc' hn]

lemma Sup2.sum {c : M2} {m n : ℕ} (h : Sup2 c m) (l : m ≤ n) (d : M2) : S2 m c d = S2 n c d := by
  refine Eq.trans ?_ (sum_subset (range_mono l) fun j _ e => sum_eq_zero fun k _ => by rw [h j k (by simp at e; omega), zero_mul])
  --> ⊢ S2 m c d = ∑ x ∈ range m, ∑ k ∈ range n, c x k * d x k
  exact sum_congr rfl fun j _ => sum_subset (range_mono l) fun k _ e => by rw [h j k (by simp at e; omega), zero_mul]

lemma trial_num (F : Facts) {b : ℕ} (hb : b < 4) (hr : role b ≠ 0) :
    Upper mu kappa (up b) b ∧ (role b = 2 → Lower mu kappa (low b) b) := by
  obtain ⟨h1, h2, h3, h4, h5, h6⟩ := (F.2.2.2.2.2.1 b hb).resolve_left hr
  --> h1 : ∀ i < M, ∀ j < side b i, ∀ k < j + 1, |Numerics.raw b i j k| ≤ 1
  --> h2 : ∀ i < M + 10, |Numerics.G0 i| ≤ 100000000 ∧ |Numerics.G1 i| ≤ 100000000 ∧ |Numerics.H0 (low b) i| ≤ 100000000 ∧ |Numerics.H1 i| ≤ 100000000 ∧ |Numerics.H2 i| ≤ 100000000
  --> h3 : ∀ i < M + 5, part b i < 1000000;  h4 : low b < up b
  --> h5 : ∑ i ∈ range (M + 5), part b i + Numerics.error < (up b - low b) * (∑ i ∈ range (M + 5), Numerics.norm b i - Numerics.error)
  --> h6 : role b ≠ 2 ∨ up b ≤ level b ∧ ∑ i ∈ range (M + 5), Numerics.residual b i + Numerics.error ≤ 2 * scale * spare b * (∑ i ∈ range (M + 5), part b i - Numerics.error)
  obtain ⟨a, p, S⟩ := exists_freud tilt
  --> a : ℕ → ℝ;  p : ℕ → Polynomial ℝ;  S : Sys 1 tilt a p
  have s0 := F.1.2.2.2
  --> s0 : 0 < scale
  have sM : ∀ i, side b i ≤ M := fun i => by unfold Numerics.side; /-> i : ℕ  ⊢ (if i < M then min (Numerics.extent b i) M else 0) ≤ M -/ split_ifs <;> omega
  have sZ : ∀ i, M ≤ i → side b i = 0 := fun i h => if_neg (by omega)
  have sup : ∀ i, Sup2 (coefficient b i) (side b i) := fun i j k h => if_pos h
  obtain ⟨u, du, w, C, C0, T, r1, r2, r3⟩ := series kappa (low b) (mu_pos F) F.1.2.2.1 s0 hb S (c := coefficient b) (n := M) (sym_num hb)
    (fun i => (sup i).mono (sM i)) (fun i j k h => sup i j k (by rw [sZ i h]; /-> i j k : ℕ;  h : M ≤ i  ⊢ 0 ≤ j ∨ 0 ≤ k -/ omega))
    (fun i j k => by
      --> i j k : ℕ  ⊢ |coefficient b i j k| ≤ 1
      have := sZ i
      --> this : M ≤ i → side b i = 0
      unfold Numerics.coefficient
      --> ⊢ |if side b i ≤ j ∨ side b i ≤ k then 0 else if k < j then Numerics.raw b i j k else if b / 2 = 0 then Numerics.raw b i k j else if j < k then -Numerics.raw b i k j else 0| ≤ 1
      split_ifs <;> (try rw [abs_neg]) <;> first | (rw [abs_zero]; exact zero_le_one) | exact h1 _ (by omega) _ (by omega) _ (by omega))
    (freud_num F S) F.2.2.2.2.1 h2
  --> u : ℝ → E → ℝ;  du : Fin 4 → ℝ → E → ℝ;  w : ℝ → E → ℝ;  C : ℝ;  C0 : 0 < C
  --> T : Trial mu kappa (low b) b u du w
  --> r1 : |(C * Av fun z => u 0 z * w 0 z) - S3 (M + 5) (coefficient b) (WW (bands kappa scale tilt fa (b % 2)) mu sigma scale (low b) (coefficient b))| ≤ ↑(M + 5) ^ 3 * eta * 10 ^ 41
  --> r2 : |(C * (2 * scale) * Av fun z => w 0 z * w 0 z) - S3 (M + 5) (WW (bands kappa scale tilt fa (b % 2)) mu sigma scale (low b) (coefficient b)) (WW (bands kappa scale tilt fa (b % 2)) mu sigma scale (low b) (coefficient b))| ≤ ↑(M + 5) ^ 3 * eta * 10 ^ 41
  --> r3 : |(C * Av fun z => rr 0 z * (u 0 z * u 0 z)) - S3 (M + 5) (coefficient b) fun i => Sm (bands kappa scale tilt fa (b % 2)) (coefficient b i)| ≤ ↑(M + 5) ^ 3 * eta * 10 ^ 41
  rw [BB_eq] at r1 r2 r3
  --> r1 : |(C * Av fun z => u 0 z * w 0 z) - S3 (M + 5) (coefficient b) (WW (BB b) mu sigma scale (low b) (coefficient b))| ≤ ↑(M + 5) ^ 3 * eta * 10 ^ 41
  --> r2 : |… - S3 (M + 5) (WW (BB b) mu sigma scale (low b) (coefficient b)) (WW (BB b) mu sigma scale (low b) (coefficient b))| ≤ ↑(M + 5) ^ 3 * eta * 10 ^ 41
  --> r3 : |… - S3 (M + 5) (coefficient b) fun i => Sm (BB b) (coefficient b i)| ≤ ↑(M + 5) ^ 3 * eta * 10 ^ 41
  have key : ∀ i ∈ range (M + 5), S2 (M + 5) (coefficient b i) (WN b i) = part b i ∧ S2 (M + 5) (WN b i) (WN b i) ≤ Numerics.residual b i ∧
      Numerics.norm b i ≤ S2 (M + 5) (coefficient b i) (Sm (BB b) (coefficient b i)) := by
    intro i hi
    --> i : ℕ;  hi : i ∈ range (M + 5)
    obtain ⟨m, e, m1, m2, m3, m4, m5, m6⟩ : ∃ m, box b i = m + 5 ∧ side b (i - 2) ≤ m ∧ side b (i - 1) ≤ m ∧ side b i ≤ m ∧
        side b (i + 1) ≤ m ∧ side b (i + 2) ≤ m ∧ m ≤ M := ⟨_, rfl, by simp [sM]⟩
    have sw : Sup2 (WN b i) (m + 5) := by
      refine ((sup i).mono m3).w2 ?_ ?_ _ _ <;> intro j k h <;>
        simp [tri, band, (sup _).mono m1 j k h, (sup _).mono m2 j k h, (sup _).mono m3 j k h, (sup _).mono m4 j k h, (sup _).mono m5 j k h]
    have sc := (sup i).mono (by omega : _ ≤ m + 5)
    --> sc : Sup2 (coefficient b i) (m + 5)
    have l : m + 5 ≤ M + 5 := by omega
    have h := h3 i (mem_range.1 hi)
    --> h : part b i < 1000000
    rw [part_eq hb, e, sw.sum l, sc.sum l, sc.sum l] at h ⊢
    --> h : (if S2 (M + 5) (WN b i) (WN b i) ≤ Numerics.residual b i ∧ Numerics.norm b i ≤ S2 (M + 5) (coefficient b i) (Sm (BB b) (coefficient b i)) then S2 (M + 5) (coefficient b i) (WN b i) else 1000000) < 1000000
    --> ⊢ (… = if … then S2 (M + 5) (coefficient b i) (WN b i) else 1000000) ∧ S2 (M + 5) (WN b i) (WN b i) ≤ Numerics.residual b i ∧ Numerics.norm b i ≤ S2 (M + 5) (coefficient b i) (Sm (BB b) (coefficient b i))
    split_ifs at h ⊢ with c
    --> c : S2 (M + 5) (WN b i) (WN b i) ≤ Numerics.residual b i ∧ Numerics.norm b i ≤ S2 (M + 5) (coefficient b i) (Sm (BB b) (coefficient b i))
    --> h : S2 (M + 5) (coefficient b i) (WN b i) < 1000000
    --> ⊢ S2 (M + 5) (coefficient b i) (WN b i) = S2 (M + 5) (coefficient b i) (WN b i) ∧ S2 (M + 5) (WN b i) (WN b i) ≤ Numerics.residual b i ∧ Numerics.norm b i ≤ S2 (M + 5) (coefficient b i) (Sm (BB b) (coefficient b i))
    exacts [⟨rfl, c⟩, (lt_irrefl _ h).elim]
  have k1 := sum_congr rfl fun i hi => (key i hi).1
  --> k1 : ∑ i ∈ range (M + 5), S2 (M + 5) (coefficient b i) (WN b i) = (range (M + 5)).sum (part b)
  have k2 := sum_le_sum fun i hi => (key i hi).2.1
  --> k2 : ∑ i ∈ range (M + 5), S2 (M + 5) (WN b i) (WN b i) ≤ ∑ i ∈ range (M + 5), Numerics.residual b i
  have k3 := sum_le_sum fun i hi => (key i hi).2.2
  --> k3 : ∑ i ∈ range (M + 5), Numerics.norm b i ≤ ∑ i ∈ range (M + 5), S2 (M + 5) (coefficient b i) (Sm (BB b) (coefficient b i))
  replace r1 := abs_le.1 (show |C * Av (fun z => u 0 z * w 0 z) - ∑ i ∈ range (M + 5), S2 (M + 5) (coefficient b i) (WN b i)| ≤ Numerics.error from r1)
  --> r1 : -Numerics.error ≤ (C * Av fun z => u 0 z * w 0 z) - ∑ i ∈ range (M + 5), S2 (M + 5) (coefficient b i) (WN b i) ∧ (C * Av fun z => u 0 z * w 0 z) - ∑ i ∈ range (M + 5), S2 (M + 5) (coefficient b i) (WN b i) ≤ Numerics.error
  replace r2 := abs_le.1 (show |C * (2 * scale) * Av (fun z => w 0 z * w 0 z) - ∑ i ∈ range (M + 5), S2 (M + 5) (WN b i) (WN b i)| ≤ Numerics.error from r2)
  --> r2 : -Numerics.error ≤ … - ∑ i ∈ range (M + 5), S2 (M + 5) (WN b i) (WN b i) ∧ (C * (2 * scale) * Av fun z => w 0 z * w 0 z) - ∑ i ∈ range (M + 5), S2 (M + 5) (WN b i) (WN b i) ≤ Numerics.error
  replace r3 := abs_le.1 (show |C * Av (fun z => rr 0 z * (u 0 z * u 0 z))
    - ∑ i ∈ range (M + 5), S2 (M + 5) (coefficient b i) (Sm (BB b) (coefficient b i))| ≤ Numerics.error from r3)
  --> r3 : -Numerics.error ≤ … - ∑ i ∈ range (M + 5), S2 (M + 5) (coefficient b i) (Sm (BB b) (coefficient b i)) ∧ (C * Av fun z => rr 0 z * (u 0 z * u 0 z)) - ∑ i ∈ range (M + 5), S2 (M + 5) (coefficient b i) (Sm (BB b) (coefficient b i)) ≤ Numerics.error
  have neg := T.neg (l' := up b) (lt_of_mul_lt_mul_left (a := C) (by
    --> ⊢ (C * Av fun z => u 0 z * w 0 z) < C * ((up b - low b) * Av fun z => rr 0 z * (u 0 z * u 0 z))
    refine lt_of_le_of_lt (by linarith [r1.2]) (h5.trans_le ?_)
    --> ⊢ (up b - low b) * (∑ i ∈ range (M + 5), Numerics.norm b i - Numerics.error) ≤ …
    rw [mul_left_comm]; exact mul_le_mul_of_nonneg_left (by linarith [r3.1]) (by linarith)) C0.le)
  --> neg : Av (dens mu kappa (up b) u du u du 0) < 0
  refine ⟨T.upper neg, fun e => ?_⟩
  --> e : role b = 2  ⊢ Lower mu kappa (low b) b
  obtain ⟨h7, h8⟩ := h6.neg_resolve_left e
  --> h7 : up b ≤ level b
  --> h8 : ∑ i ∈ range (M + 5), Numerics.residual b i + Numerics.error ≤ 2 * scale * spare b * (∑ i ∈ range (M + 5), part b i - Numerics.error)
  obtain ⟨d0, G, g1, g2, -⟩ := gap_num F (by omega : b < 8)
  --> d0 : 0 < spare b;  G : E → ℝ;  g1 : R0 G;  g2 : Gap mu (kappa - spare b) (level b) b G
  refine T.lower neg d0 (by linarith) h7 g1 g2 (le_of_mul_le_mul_left (a := C * (2 * scale)) ?_ (by positivity))
  --> ⊢ (C * (2 * scale) * Av fun z => w 0 z * w 0 z) ≤ C * (2 * scale) * (spare b * Av fun z => u 0 z * w 0 z)
  have := mul_le_mul_of_nonneg_left (by linarith [r1.1] : ∑ i ∈ range (M + 5), part b i - Numerics.error ≤ C * Av fun z => u 0 z * w 0 z)
    (by positivity : 0 ≤ 2 * scale * spare b)
  --> this : 2 * scale * spare b * (∑ i ∈ range (M + 5), part b i - Numerics.error) ≤ 2 * scale * spare b * (C * Av fun z => u 0 z * w 0 z)
  linarith [r2.2]

theorem bounds (hf : frequency = Numerics.freq) (ho : offset = Numerics.dist) (F : Facts) :
    Claim Numerics.claimLow ∧ ¬Claim Numerics.claimHigh := by
  obtain ⟨h, ⟨a1, a2, a3, a4, a5, a6⟩, -⟩ := F.2.2.2.2.2.2
  --> h : ∀ b < 8, (b < 4 ∨ role b = 0) ∧ low b ≤ level b ∧ Numerics.singletLow ≤ low b ∧ ((b / 2 + b) % 2 = 0 ∨ Numerics.tripletLow ≤ low b)
  --> a1 : role 0 ≠ 0;  a2 : Numerics.lowest < 4;  a3 : role Numerics.lowest ≠ 0
  --> a4 : (Numerics.lowest / 2 + Numerics.lowest) % 2 = 1
  --> a5 : Numerics.claimLow ≤ Numerics.freq / 2 * Numerics.tripletLow - Numerics.freq / 2 * up 0
  --> a6 : Numerics.freq / 2 * up Numerics.lowest - Numerics.freq / 2 * Numerics.singletLow ≤ Numerics.claimHigh
  have f0 := F.1.1
  --> f0 : 0 < Numerics.freq
  have L : ∀ b < 8, Lower mu kappa (low b) b := fun b hb => by
    --> b : ℕ;  hb : b < 8  ⊢ Lower mu kappa (low b) b
    by_cases e : role b = 2
    --> e : role b = 2
    · exact (trial_num F (by have := (h b hb).1; omega) (by omega)).2 e
    --> e : ¬role b = 2
    · obtain ⟨d0, G, -, g2, g3⟩ := gap_num F hb
      --> d0 : 0 < spare b;  G : E → ℝ;  g2 : Gap mu (kappa - spare b) (level b) b G
      --> g3 : role b ≠ 2 → G = fun x => 0
      exact (g3 e ▸ g2).lower (by linarith) (h b hb).2.1
  have := claims (μ := mu) (κ := kappa) (Real.sqrt_pos.2 (by positivity))
    (by rw [hf, Numerics.kappa, Real.sq_sqrt (by positivity)]; field_simp) (ho ▸ F.1.2.1.ne') (by rw [hf, ho]; rfl) a4
    (fun b hb => (L b hb).mono (h b hb).2.2.1) (trial_num F (by omega) a1).1
    (fun b hb e => (L b hb).mono ((h b hb).2.2.2.resolve_left (by omega))) (trial_num F a2 a3).1 rfl rfl
  --> this : Claim (frequency / 2 * Numerics.tripletLow - frequency / 2 * up 0) ∧ ¬Claim (frequency / 2 * up Numerics.lowest - frequency / 2 * Numerics.singletLow)
  rw [hf] at this
  --> this : Claim (Numerics.freq / 2 * Numerics.tripletLow - Numerics.freq / 2 * up 0) ∧ ¬Claim (Numerics.freq / 2 * up Numerics.lowest - Numerics.freq / 2 * Numerics.singletLow)
  have mono : ∀ {x y}, x ≤ y → Claim y → Claim x := fun l c ψ s => (c ψ s).imp fun φ h => ⟨h.1, by linarith [h.2]⟩
  exact ⟨mono a5 this.1, fun c => this.2 (mono a6 c)⟩

end QD
end

theorem main : Facts → Claim (0.0210300744303927390738783139073220335702085361317319985784982724971103099432923271929617213720011540517459642395489611295874703907038694764738981239652020882204046304170112338244705313061985024950489089607059721061034128739931111750211968353130300199449339475104327876882549673197904391579138975843375579678572759743366813854508232807649773041454249303430148118486496248976974459518007) ∧ ¬Claim (0.0210300744303927390738783139073220335702085361317319985784982724971103099432923271929617213720011540517459642395489611295874703907038694764738981239652020882204046304170112338244705313061985024950489089607059721061034128739931111750211968353130300199449339475104327876882549673197904391579138975843375579678572759743366813854508232807649773041454249303430148118486496248976974466757629) :=
  QD.bounds (by unfold frequency Numerics.freq; norm_num) (by unfold offset Numerics.dist; /-> ⊢ 2.5 = 2.5 -/ norm_num)
```
